# The maximum energy of BeHeH⁺ along a dilation: bounds proved in Lean

## Problem

I want rigorous lower and upper bounds on the maximum of E(t) over 0.83 ≤ t ≤ 1.2, in hartree, where E(t) is the ground-state energy of BeHeH⁺ (6 electrons). The nuclei are at t times the positions that the Lean file below lists in bohr. The Hamiltonian is the nonrelativistic Coulomb one, with point nuclei clamped at each geometry, and the energy includes their repulsion.

## Result

The exact value is between -17.95006 and -17.82174. The bounds differ by 0.71% of the size of the lower one.

## The claim in Lean 4

```lean
import Mathlib

open MeasureTheory

abbrev Space := EuclideanSpace ℝ (Fin 3)

/-- `N` quantum particles: their masses, their potential energy, and a condition on their wave function. -/
structure Particles (N : ℕ) where
  mass : Fin N → ℝ
  potential : (Fin N → Space) → ℝ
  Allowed : ((Fin N → Space) → ℝ) → Prop

def Particles.IsState {N : ℕ} (S : Particles N) (ψ : (Fin N → Space) → ℝ) : Prop :=
  ContDiff ℝ (⊤ : ℕ∞) ψ ∧ HasCompactSupport ψ ∧ S.Allowed ψ ∧ ∫ x, ψ x ^ 2 = 1

noncomputable def kinetic {N : ℕ} (mass : Fin N → ℝ) (ψ : (Fin N → Space) → ℝ)
    (x : Fin N → Space) : ℝ :=
  ∑ i, ∑ k, fderiv ℝ ψ x (Pi.single i (EuclideanSpace.single k 1)) ^ 2 / (2 * mass i)

noncomputable def Particles.energy {N : ℕ} (S : Particles N) (ψ : (Fin N → Space) → ℝ) : ℝ :=
  ∫ x, (kinetic S.mass ψ x + S.potential x * ψ x ^ 2)

noncomputable def Particles.groundEnergy {N : ℕ} (S : Particles N) : ℝ :=
  sInf (S.energy '' {ψ | S.IsState ψ})

/-- The Pauli principle for electrons, of which the first `up` have spin up and the rest spin down. -/
def Pauli {N : ℕ} (up : ℕ) (ψ : (Fin N → Space) → ℝ) : Prop :=
  ∀ i j : Fin N, i ≠ j → (i.val < up ↔ j.val < up) → ∀ x, ψ (x ∘ Equiv.swap i j) = -ψ x

/-- The Coulomb energy of electrons at `x`, among nuclei given as (charge, position). -/
noncomputable def coulomb {N : ℕ} (nuclei : List (ℝ × Space)) (x : Fin N → Space) : ℝ :=
  ∑ i, ((∑ j ∈ Finset.Iio i, 1 / ‖x i - x j‖) - (nuclei.map fun n => n.1 / ‖x i - n.2‖).sum)

/-- The Coulomb repulsion of the nuclei, with each pair counted once. -/
noncomputable def nuclearRepulsion : List (ℝ × Space) → ℝ
  | [] => 0
  | n :: rest => (rest.map fun m => n.1 * m.1 / ‖n.2 - m.2‖).sum + nuclearRepulsion rest

/-- `N` electrons, `up` of them with spin up, among fixed nuclei. -/
noncomputable def molecule (N up : ℕ) (nuclei : List (ℝ × Space)) : Particles N where
  mass _ := 1
  potential x := coulomb nuclei x + nuclearRepulsion nuclei
  Allowed := Pauli up

/-- The same particles, with a further condition on their wave function. -/
def Particles.restrict {N : ℕ} (S : Particles N) (P : ((Fin N → Space) → ℝ) → Prop) : Particles N :=
  { S with Allowed := fun ψ => S.Allowed ψ ∧ P ψ }

/-- The same particles, with `V` added to their potential energy. -/
def Particles.perturb {N : ℕ} (S : Particles N) (V : (Fin N → Space) → ℝ) : Particles N :=
  { S with potential := fun x => S.potential x + V x }

/-- The energy levels, by the min-max principle. They are counted from 0, with multiplicity. -/
noncomputable def Particles.level {N : ℕ} (S : Particles N) (k : ℕ) : ℝ :=
  sInf {E | ∃ ψ : Fin (k + 1) → (Fin N → Space) → ℝ, ∀ c : Fin (k + 1) → ℝ, ∑ a, c a ^ 2 = 1 →
    S.IsState (∑ a, c a • ψ a) ∧ S.energy (∑ a, c a • ψ a) ≤ E}

noncomputable def mean {N : ℕ} (f ψ : (Fin N → Space) → ℝ) : ℝ :=
  ∫ x, f x * ψ x ^ 2

/-- The value of `A` in the ground state, or its least value if there are several: the lower limit of
`A ψ` as the energy of `ψ` tends to the lowest. -/
noncomputable def Particles.groundValue {N : ℕ} (S : Particles N) (A : ((Fin N → Space) → ℝ) → ℝ) : ℝ :=
  sSup {a | ∃ ε > 0, ∀ ψ, S.IsState ψ → S.energy ψ ≤ S.groundEnergy + ε → a ≤ A ψ}

/-- The nuclei, with their positions multiplied by `t`. -/
noncomputable def dilated (t : ℝ) (nuclei : List (ℝ × Space)) : List (ℝ × Space) :=
  nuclei.map fun n => (n.1, t • n.2)

noncomputable def nuclei : List (ℝ × Space) :=
  [(4, !₂[-0.492, 0.048, 0]), (1, !₂[-2.955, -0.105, 0]), (2, !₂[2.462, -0.044, 0])]

noncomputable def curve (t : ℝ) : ℝ :=
  (molecule 6 3 (dilated t nuclei)).groundEnergy

noncomputable def quantity : ℝ :=
  sSup (curve '' Set.Icc 0.83 1.2)

def Claim (bound : ℝ) : Prop :=
  bound ≤ quantity
```

## Numerical facts

These assertions were checked in ball arithmetic. The proof assumes them, as the proposition `Facts` about exact real numbers, with their definitions in the namespace `Numerics`. A body of `...` stands for an array in the certificate.

```python
# Left out here: 62 repetitive lines, which define qm_gauss_derivative, qm_gauss_coefficient, qm_boys_down, qm_hermite_coulomb, qm_expansion, qm_product, qm_overlap, qm_slopes, qm_triple.

def lex(i0: Nat, i1: Nat) -> Real: ...
def cen(i0: Nat, i1: Nat, i2: Nat) -> Real: ...
def sit(i0: Nat, i1: Nat) -> Nat: ...
def lpw(i0: Nat, i1: Nat, i2: Nat) -> Nat: ...
def lmx(i0: Nat, i1: Nat) -> Nat: ...
def nS(i0: Nat) -> Nat: ...
def nB(i0: Nat) -> Nat: ...
def nP(i0: Nat) -> Nat: ...
def nM(i0: Nat) -> Nat: ...
def pI(i0: Nat, i1: Nat) -> Nat: ...
def pJ(i0: Nat, i1: Nat) -> Nat: ...
def pX(i0: Nat, i1: Nat, i2: Nat) -> Nat: ...
def oC(i0: Nat, i1: Nat, i2: Nat) -> Real: ...
def oLo(i0: Nat, i1: Nat) -> Nat: ...
def oLen(i0: Nat, i1: Nat) -> Nat: ...
def uN() -> Nat: ...
def hP(i0: Nat, i1: Nat) -> Real: ...
def uC(i0: Nat) -> Real: ...
def uA(i0: Nat) -> Real: ...
@table(8,170)
def ex(g: Nat, s: Nat) -> Real:
    return exp(lex(g,s))
def fG(q: Real, p: Real, r: Real, n: Nat) -> Real:
    return sqrt(pi/(p+q))**3*((-2*(p*q/(p+q)))**n*exp(-(p*q/(p+q))*r))
def fK(k: Nat, p: Real, r: Real, n: Nat) -> Real:
    return 2*pi/p*((-2*p)**n*boys(n,p*r)) if k==0 else 2*p*sqrt(pi/p)**3*((-2*p)**n*exp(-(p*r))*sum(choose(n,j)*(-1)**j*boys(j,-(p*r)) for j in range(n+1))) if k==1 else fG(0.004,p,r,n) if k==2 else fG(0.008,p,r,n) if k==3 else sum(uC(j)*fG(uA(j)**2,p,r,n) for j in range(uN()))
def pc(g: Nat, s: Nat, t: Nat, k: Nat) -> Real:
    return (ex(g,s)*cen(g,s,k)+ex(g,t)*cen(g,t,k))/(ex(g,s)+ex(g,t))
def hE(g: Nat, i: Nat, j: Nat, k: Nat, t: Nat) -> Real:
    return qm_product(ex(g,sit(g,i)),cen(g,sit(g,i),k),lpw(g,i,k),ex(g,sit(g,j)),cen(g,sit(g,j),k),lpw(g,j,k),t)
def fE(g: Nat, s: Nat, t: Nat, u: Nat, v: Nat, n: Nat) -> Real:
    p = ex(g,s)+ex(g,t)
    q = ex(g,u)+ex(g,v)
    return sqrt(pi/(p+q))**3*fK(4 if g==0 else 0,p*q/(p+q),sum((pc(g,s,t,k)-pc(g,u,v,k))**2 for k in range(3)),n)
@table(8,140,140)
def ov0(g: Nat, i: Nat, j: Nat) -> Real:
    return prod(qm_overlap(ex(g,sit(g,i)),cen(g,sit(g,i),k),lpw(g,i,k),ex(g,sit(g,j)),cen(g,sit(g,j),k),lpw(g,j,k)) for k in range(3))
@table(8,70,140)
def gsS(g: Nat, i: Nat, p: Nat) -> Real:
    return sum(ov0(g,p,q)*oC(g,i,q) for q in range(nB(g)))
@table(8,70,70)
def gsW(g: Nat, i: Nat, j: Nat) -> Real:
    return sum(oC(g,j,p)*gsS(g,i,p) for p in range(nB(g)))-sum(gsW(g,k,j)*gsW(g,k,i)/gsW(g,k,k) for k in range(i))
@table(8,70,140)
def gsU(g: Nat, i: Nat, p: Nat) -> Real:
    return (oC(g,i,p)-sum(gsW(g,k,i)/sqrt(gsW(g,k,k))*gsU(g,k,p) for k in range(i)))/sqrt(gsW(g,i,i))
assert all(0<gsW(g,i,i) and oLo(g,i)+oLen(g,i)<=nB(g) and all((oLo(g,i)<=p and p<oLo(g,i)+oLen(g,i)) or gsU(g,i,p)==0 for p in range(nB(g))) for g in range(8) for i in range(nM(g)))
assert all((pI(g,pX(g,i,j))==i and pJ(g,pX(g,i,j))==j) or (pI(g,pX(g,i,j))==j and pJ(g,pX(g,i,j))==i) for g in range(8) for i in range(nB(g)) for j in range(nB(g)))
def pL(g: Nat, a: Nat, k: Nat) -> Nat:
    return lpw(g,pI(g,a),k)+lpw(g,pJ(g,a),k)
def eE(g: Nat, a: Nat, k: Nat, t: Nat) -> Real:
    return hE(g,pI(g,a),pJ(g,a),k,t)
def eN(g: Nat, a: Nat, k: Nat, t: Nat) -> Real:
    return (-1)**t*eE(g,a,k,t)
def eP(g: Nat, a: Nat, k: Nat) -> Real:
    return pc(g,sit(g,pI(g,a)),sit(g,pJ(g,a)),k)
def eF(g: Nat, s: Nat, t: Nat, u: Nat, v: Nat, n: Nat) -> Real:
    return fE(g,s,t,u,v,n) if t<=s and v<=u and n<=lmx(g,s)+lmx(g,t)+lmx(g,u)+lmx(g,v) else 0
def eG(g: Nat, s: Nat, t: Nat, u: Nat, v: Nat, n: Nat) -> Real:
    return eF(g,s,t,u,v,n) if t<=s and v<=u and n<=lmx(g,s)+lmx(g,t)+lmx(g,u)+lmx(g,v) else fE(g,s,t,u,v,n)
def eW(g: Nat, a: Nat, b: Nat, k: Nat, n: Nat) -> Real:
    x = eP(g,a,k)-eP(g,b,k)
    return sum(eE(g,a,k,t)*sum(0 if t+s<n or 2*n<t+s else eN(g,b,k,s)*qm_gauss_coefficient(t+s,n,x) for s in range(pL(g,b,k)+1)) for t in range(pL(g,a,k)+1))
def eQ(g: Nat, a: Nat, b: Nat) -> Real:
    @table(pL(g,a,1)+pL(g,b,1)+1)
    def wy(n: Nat) -> Real:
        return eW(g,a,b,1,n)
    @table(pL(g,a,2)+pL(g,b,2)+1)
    def wz(n: Nat) -> Real:
        return eW(g,a,b,2,n)
    return sum(eW(g,a,b,0,i)*sum(wy(j)*sum(wz(k)*eG(g,sit(g,pI(g,a)),sit(g,pJ(g,a)),sit(g,pI(g,b)),sit(g,pJ(g,b)),i+j+k) for k in range(pL(g,a,2)+pL(g,b,2)+1)) for j in range(pL(g,a,1)+pL(g,b,1)+1)) for i in range(pL(g,a,0)+pL(g,b,0)+1))
def eR(g: Nat, a: Nat, b: Nat) -> Real:
    return 0 if (pL(g,a,2)+pL(g,b,2))%2==1 and sum(abs(eW(g,a,b,2,n)) for n in range(pL(g,a,2)+pL(g,b,2)+1))==0 else eQ(g,a,b)
def eT(g: Nat, a: Nat, b: Nat) -> Real:
    return eR(g,a,b) if b<=a else 0
def eA(g: Nat, a: Nat, p: Nat, j: Nat) -> Real:
    return sum(gsU(g,p,oLo(g,p)+i)*eT(g,max(a,pX(g,oLo(g,p)+i,j)),min(a,pX(g,oLo(g,p)+i,j))) for i in range(oLen(g,p)))
def eB(g: Nat, a: Nat, p: Nat, q: Nat) -> Real:
    return sum(gsU(g,q,oLo(g,q)+i)*eA(g,a,p,oLo(g,q)+i) for i in range(oLen(g,q))) if q<=p else 0
def eC(g: Nat, p: Nat, q: Nat, r: Nat, j: Nat) -> Real:
    return sum(gsU(g,r,oLo(g,r)+i)*eB(g,pX(g,oLo(g,r)+i,j),p,q) for i in range(oLen(g,r))) if q<=p else 0
def eD(g: Nat, p: Nat, q: Nat, r: Nat, s: Nat) -> Real:
    return sum(gsU(g,s,oLo(g,s)+i)*eC(g,p,q,r,oLo(g,s)+i) for i in range(oLen(g,s))) if q<=p else 0
def eV(g: Nat, p: Nat, q: Nat, r: Nat, s: Nat) -> Real:
    return eD(g,max(p,q),min(p,q),r,s)
def nZ(c: Nat) -> Real:
    return real(4) if c==0 else real(1) if c==1 else real(2)
def nX(c: Nat, k: Nat) -> Real:
    return (real(-0.492) if k==0 else real(0.048) if k==1 else real(0)) if c==0 else (real(-2.955) if k==0 else real(-0.105) if k==1 else real(0)) if c==1 else (real(2.462) if k==0 else real(-0.044) if k==1 else real(0)) if c==2 else (real(-0.1) if k==0 else real(-0.025) if k==1 else real(0))

def bS() -> Nat: ...
def bN() -> Nat: ...
def wA() -> Nat: ...
def wB() -> Nat: ...
def wS(i0: Nat) -> Nat: ...
def wI(i0: Nat) -> Nat: ...
def wX(i0: Nat, i1: Nat) -> Nat: ...
@table(bS(),bS())
def xH(s: Nat, t: Nat) -> Real:
    return 1/(2*(ex(0,s)+ex(0,t)))
@table(bS(),bS(),3)
def xU(s: Nat, t: Nat, k: Nat) -> Real:
    return ex(0,t)*(cen(0,t,k)-cen(0,s,k))/(ex(0,s)+ex(0,t))
@table(bS(),bS(),3)
def xV(s: Nat, t: Nat, k: Nat) -> Real:
    return ex(0,s)*(cen(0,s,k)-cen(0,t,k))/(ex(0,s)+ex(0,t))
@table(bS(),bS(),3,8,8,15)
def xE(s: Nat, t: Nat, k: Nat, i: Nat, j: Nat, n: Nat) -> Real:
    return 0 if i+j<n else ((0 if n==0 else xH(s,t)*xE(s,t,k,i-1,j,n-1))+xU(s,t,k)*xE(s,t,k,i-1,j,n)+(n+1)*(0 if i+j<=n else xE(s,t,k,i-1,j,n+1))) if i>0 else ((0 if n==0 else xH(s,t)*xE(s,t,k,i,j-1,n-1))+xV(s,t,k)*xE(s,t,k,i,j-1,n)+(n+1)*(0 if i+j<=n else xE(s,t,k,i,j-1,n+1))) if j>0 else 1
@table(bS(),bS(),3)
def xK(s: Nat, t: Nat, k: Nat) -> Real:
    return exp(-(ex(0,s)*ex(0,t)/(ex(0,s)+ex(0,t)))*(cen(0,s,k)-cen(0,t,k))**2)
@table(bS(),bS(),3,8,8)
def xO(s: Nat, t: Nat, k: Nat, i: Nat, j: Nat) -> Real:
    return xK(s,t,k)*xE(s,t,k,i,j,0)*sqrt(pi/(ex(0,s)+ex(0,t)))
def xW(c: Nat, s: Nat, t: Nat, k: Nat, i: Nat, j: Nat, n: Nat) -> Real:
    x = pc(0,s,t,k)-0.83*nX(c,k)
    return sum(xK(s,t,k)*xE(s,t,k,i,j,u)*qm_gauss_coefficient(u,n,x) for u in range(i+j+1))
@table(4,wA(),wB(),3,13)
def xT(c: Nat, a: Nat, b: Nat, k: Nat, n: Nat) -> Real:
    return xW(c,wS(a),wS(b),k,wI(a),wI(b),n) if n<=wI(a)+wI(b) else 0
def xM(c: Nat, s: Nat, t: Nat, k: Nat, i: Nat, j: Nat, n: Nat) -> Real:
    return xT(c,wX(s,i),wX(t,j),k,n) if wS(wX(s,i))==s and wI(wX(s,i))==i and wS(wX(t,j))==t and wI(wX(t,j))==j and n<=i+j else xW(c,s,t,k,i,j,n)
def xF(c: Nat, e: Nat, s: Nat, t: Nat, n: Nat) -> Real:
    return fK((2 if c==3 else 0)+e,ex(0,s)+ex(0,t),sum((pc(0,s,t,k)-0.83*nX(c,k))**2 for k in range(3)),n)
@table(4,2,bS(),bS(),13)
def xG(c: Nat, e: Nat, s: Nat, t: Nat, n: Nat) -> Real:
    return xF(c,e,s,t,n) if n+2*e<=lmx(0,s)+lmx(0,t)+2 else 0
def xJ(c: Nat, e: Nat, s: Nat, t: Nat, n: Nat) -> Real:
    return xG(c,e,s,t,n) if n+2*e<=lmx(0,s)+lmx(0,t)+2 else xF(c,e,s,t,n)
def xQ(c: Nat, e: Nat, s: Nat, x: Nat, y: Nat, z: Nat, j: Nat) -> Real:
    t = sit(0,j)
    return sum(xM(c,s,t,0,x,lpw(0,j,0),u)*sum(xM(c,s,t,1,y,lpw(0,j,1),v)*sum(xM(c,s,t,2,z,lpw(0,j,2),w)*xJ(c,e,s,t,u+v+w) for w in range(z+lpw(0,j,2)+1)) for v in range(y+lpw(0,j,1)+1)) for u in range(x+lpw(0,j,0)+1))
def xI(c: Nat, e: Nat, s: Nat, x: Nat, y: Nat, z: Nat, j: Nat) -> Real:
    return 0 if (z+lpw(0,j,2))%2==1 and sum(abs(xM(c,s,sit(0,j),2,z,lpw(0,j,2),w)) for w in range(z+lpw(0,j,2)+1))==0 else xQ(c,e,s,x,y,z,j)
def xS(s: Nat, x: Nat, y: Nat, z: Nat, t: Nat, u: Nat, v: Nat, w: Nat) -> Real:
    return xO(s,t,0,x,u)*xO(s,t,1,y,v)*xO(s,t,2,z,w)
def xL(i: Nat, t: Nat, u: Nat, v: Nat, w: Nat) -> Real:
    return ((0 if lpw(0,i,0)<2 else lpw(0,i,0)*(real(lpw(0,i,0))-1)*xS(sit(0,i),lpw(0,i,0)-2,lpw(0,i,1),lpw(0,i,2),t,u,v,w))+4*ex(0,sit(0,i))**2*xS(sit(0,i),lpw(0,i,0)+2,lpw(0,i,1),lpw(0,i,2),t,u,v,w))+((0 if lpw(0,i,1)<2 else lpw(0,i,1)*(real(lpw(0,i,1))-1)*xS(sit(0,i),lpw(0,i,0),lpw(0,i,1)-2,lpw(0,i,2),t,u,v,w))+4*ex(0,sit(0,i))**2*xS(sit(0,i),lpw(0,i,0),lpw(0,i,1)+2,lpw(0,i,2),t,u,v,w))+((0 if lpw(0,i,2)<2 else lpw(0,i,2)*(real(lpw(0,i,2))-1)*xS(sit(0,i),lpw(0,i,0),lpw(0,i,1),lpw(0,i,2)-2,t,u,v,w))+4*ex(0,sit(0,i))**2*xS(sit(0,i),lpw(0,i,0),lpw(0,i,1),lpw(0,i,2)+2,t,u,v,w))-2*ex(0,sit(0,i))*(2*(real(lpw(0,i,0))+lpw(0,i,1)+lpw(0,i,2))+3)*xS(sit(0,i),lpw(0,i,0),lpw(0,i,1),lpw(0,i,2),t,u,v,w)
@table(bN(),bN())
def mS(i: Nat, j: Nat) -> Real:
    return xS(sit(0,i),lpw(0,i,0),lpw(0,i,1),lpw(0,i,2),sit(0,j),lpw(0,j,0),lpw(0,j,1),lpw(0,j,2))
@table(bN(),bN())
def mL(i: Nat, j: Nat) -> Real:
    return xL(i,sit(0,j),lpw(0,j,0),lpw(0,j,1),lpw(0,j,2))
@table(bN(),bN())
def mLL(i: Nat, j: Nat) -> Real:
    return ((0 if lpw(0,i,0)<2 else lpw(0,i,0)*(real(lpw(0,i,0))-1)*xL(j,sit(0,i),lpw(0,i,0)-2,lpw(0,i,1),lpw(0,i,2)))+4*ex(0,sit(0,i))**2*xL(j,sit(0,i),lpw(0,i,0)+2,lpw(0,i,1),lpw(0,i,2)))+((0 if lpw(0,i,1)<2 else lpw(0,i,1)*(real(lpw(0,i,1))-1)*xL(j,sit(0,i),lpw(0,i,0),lpw(0,i,1)-2,lpw(0,i,2)))+4*ex(0,sit(0,i))**2*xL(j,sit(0,i),lpw(0,i,0),lpw(0,i,1)+2,lpw(0,i,2)))+((0 if lpw(0,i,2)<2 else lpw(0,i,2)*(real(lpw(0,i,2))-1)*xL(j,sit(0,i),lpw(0,i,0),lpw(0,i,1),lpw(0,i,2)-2))+4*ex(0,sit(0,i))**2*xL(j,sit(0,i),lpw(0,i,0),lpw(0,i,1),lpw(0,i,2)+2))-2*ex(0,sit(0,i))*(2*(real(lpw(0,i,0))+lpw(0,i,1)+lpw(0,i,2))+3)*xL(j,sit(0,i),lpw(0,i,0),lpw(0,i,1),lpw(0,i,2))
@table(4,bN(),bN())
def mV(c: Nat, i: Nat, j: Nat) -> Real:
    return xI(c,0,sit(0,i),lpw(0,i,0),lpw(0,i,1),lpw(0,i,2),j)
@table(4,bN(),bN())
def mLV(c: Nat, i: Nat, j: Nat) -> Real:
    return ((0 if lpw(0,i,0)<2 else lpw(0,i,0)*(real(lpw(0,i,0))-1)*xI(c,0,sit(0,i),lpw(0,i,0)-2,lpw(0,i,1),lpw(0,i,2),j))+4*ex(0,sit(0,i))**2*xI(c,0,sit(0,i),lpw(0,i,0)+2,lpw(0,i,1),lpw(0,i,2),j))+((0 if lpw(0,i,1)<2 else lpw(0,i,1)*(real(lpw(0,i,1))-1)*xI(c,0,sit(0,i),lpw(0,i,0),lpw(0,i,1)-2,lpw(0,i,2),j))+4*ex(0,sit(0,i))**2*xI(c,0,sit(0,i),lpw(0,i,0),lpw(0,i,1)+2,lpw(0,i,2),j))+((0 if lpw(0,i,2)<2 else lpw(0,i,2)*(real(lpw(0,i,2))-1)*xI(c,0,sit(0,i),lpw(0,i,0),lpw(0,i,1),lpw(0,i,2)-2,j))+4*ex(0,sit(0,i))**2*xI(c,0,sit(0,i),lpw(0,i,0),lpw(0,i,1),lpw(0,i,2)+2,j))-2*ex(0,sit(0,i))*(2*(real(lpw(0,i,0))+lpw(0,i,1)+lpw(0,i,2))+3)*xI(c,0,sit(0,i),lpw(0,i,0),lpw(0,i,1),lpw(0,i,2),j)
@table(4)
def cA(c: Nat) -> Real:
    return 0.558 if c==0 else 0.163 if c==1 else 0.279 if c==2 else 0
@table(4)
def cZ(c: Nat) -> Real:
    return 0.708 if c==3 else -nZ(c)
@table(4)
def cR(c: Nat) -> Real:
    return 0.2926 if c==0 else 0.08521 if c==1 else 0.1463 if c==2 else 0
@table(4,bN(),bN())
def mA(c: Nat, i: Nat, j: Nat) -> Real:
    return -cA(c)/2*mL(i,j)+cZ(c)*mV(c,i,j)+cR(c)*mS(i,j)
@table(4,bN(),bN())
def mB(c: Nat, i: Nat, j: Nat) -> Real:
    return cA(c)**2/4*mLL(i,j)-cA(c)/2*(cZ(c)*(mLV(c,i,j)+mLV(c,j,i))+cR(c)*(mL(i,j)+mL(j,i)))+cZ(c)**2*xI(c,1,sit(0,i),lpw(0,i,0),lpw(0,i,1),lpw(0,i,2),j)+2*cZ(c)*cR(c)*mV(c,i,j)+cR(c)**2*mS(i,j)

def tN() -> Nat: ...
def qB(i0: Nat) -> Nat: ...
def qP(i0: Nat) -> Nat: ...
def qN(i0: Nat) -> Nat: ...
def qI(i0: Nat, i1: Nat) -> Nat: ...
def qA(i0: Nat, i1: Nat) -> Nat: ...
def tU(i0: Nat, i1: Nat, i2: Nat) -> Real: ...
def tG(i0: Nat, i1: Nat, i2: Nat) -> Real: ...
def tD(i0: Nat) -> Real: ...
def cN(c: Nat) -> Nat:
    return 91 if c==0 else 55 if c==1 else 91 if c==2 else 0
@table(4,bN(),bN())
def yAt(c: Nat, j: Nat, i: Nat) -> Real:
    return mA(c,i,j)
@table(4,bN(),tN())
def yA(c: Nat, j: Nat, a: Nat) -> Real:
    return sum(tU(c,a,qI(qB(j),i))*yAt(c,j,qI(qB(j),i)) for i in range(qN(qB(j)))) if qA(c,a)==qB(j) else 0
@table(4,bN(),bN())
def yBt(c: Nat, j: Nat, i: Nat) -> Real:
    return mB(c,i,j)
@table(4,bN(),tN())
def yB(c: Nat, j: Nat, a: Nat) -> Real:
    return sum(tU(c,a,qI(qB(j),i))*yBt(c,j,qI(qB(j),i)) for i in range(qN(qB(j)))) if qA(c,a)==qB(j) else 0
@table(4,bN(),bN())
def ySt(c: Nat, j: Nat, i: Nat) -> Real:
    return mS(i,j)
@table(4,bN(),tN())
def yS(c: Nat, j: Nat, a: Nat) -> Real:
    return sum(tG(c,a,qI(qB(j),i))*ySt(c,j,qI(qB(j),i)) for i in range(qN(qB(j)))) if qA(c,a)==qB(j) else 0
@table(4,tN(),bN())
def y1(c: Nat, a: Nat, j: Nat) -> Real:
    return yA(c,j,a)+yB(c,j,a)/tD(c)
@table(4,tN(),bN())
def y2(c: Nat, a: Nat, j: Nat) -> Real:
    return (yS(c,j,a)-2*yA(c,j,a))/tD(c)
def mE(i: Nat) -> Real:
    return abs(mS(i,i))/10000000000000
def mR(i: Nat, j: Nat) -> Real:
    return mS(i,j)+(mE(i) if i==j else 0)
@table(4,bN(),tN())
def yR(c: Nat, j: Nat, a: Nat) -> Real:
    return yS(c,j,a)+tG(c,a,j)*mE(j)
@table(4,bN(),tN())
def ySg(c: Nat, j: Nat, a: Nat) -> Real:
    return (-1 if a<cN(c) else 1)*yR(c,j,a)
@table(bN(),nM(0))
def yP(j: Nat, p: Nat) -> Real:
    return sum(gsU(0,p,i)*mR(i,j) for i in range(nB(0)))
@table(bN(),nM(0))
def yH(j: Nat, p: Nat) -> Real:
    return sum(hP(p,q)*yP(j,q) for q in range(nM(0)))
assert all(0<tD(c) for c in range(5)) and 91<=tN()
assert all(psd(tN(),lambda a,b: ((-1 if a<cN(c) else 1) if a==b else 0)-sum(y1(c,a,j)*tU(c,b,j)+y2(c,a,j)*tG(c,b,j) for j in range(bN()))) for c in range(4))
assert psd(bN(),lambda i,j: tD(4)*mR(i,j)+(0 if i<j else (real(1) if i==j else real(2))*sum(ySg(c,i,a)*yR(c,j,a) for c in range(4) for a in range(tN())))-sum(yP(i,p)*yH(j,p) for p in range(nM(0))))
assert psd(bN(),lambda i,j: mR(i,j)-(1/real(10)**70 if i==j else 0))
assert all(qB(i)<2 and qP(i)<qN(qB(i)) and qI(qB(i),qP(i))==i for i in range(bN())) and all(qI(b,i)<bN() and qB(qI(b,i))==b and qP(qI(b,i))==i for b in range(2) for i in range(qN(b))) and all(qB(i)==qA(c,a) or (tU(c,a,i)==0 and tG(c,a,i)==0) for c in range(4) for a in range(tN()) for i in range(bN())) and all(qB(i)==qB(j) or (yAt(c,j,i)==0 and yBt(c,j,i)==0 and ySt(c,j,i)==0) for c in range(4) for j in range(bN()) for i in range(bN()))

def kN(i0: Nat) -> Nat: ...
def kI(i0: Nat, i1: Nat) -> Nat: ...
def kB(i0: Nat) -> Nat: ...
def kP(i0: Nat) -> Nat: ...
def kA(i0: Nat) -> Real: ...
def kC() -> Real: ...
def fL(i0: Nat) -> Real: ...
def fO(i0: Nat, i1: Nat) -> Nat: ...
def fN(i0: Nat, i1: Nat) -> Nat: ...
def fB(i0: Nat, i1: Nat) -> Nat: ...
def fS(i0: Nat, i1: Nat) -> Real: ...
def fM(i0: Nat) -> Real: ...
def fE0() -> Real: ...
def fC(i0: Nat, i1: Nat) -> Real: ...
def fY() -> Real: ...
def eLo() -> Real: ...
MM = nM(0)*nM(0)
def sw(a: Nat) -> Nat:
    return a%nM(0)*nM(0)+a//nM(0)
assert all(kB(a)<4 and kP(a)<kN(kB(a)) and kI(kB(a),kP(a))==a and sw(a)<MM and sw(sw(a))==a for a in range(MM))
assert all(kI(b,i)<MM and kB(kI(b,i))==b and kP(kI(b,i))==i for b in range(4) for i in range(kN(b)))
def gr(k: Nat, a: Nat, b: Nat) -> Real:
    s = fO(k,a)
    t = fO(k,b)
    return fS(k,a)*fS(k,b)*sum(fL(s+i)*fL(t+i) for i in range(min(fN(k,a),fN(k,b)))) if fB(k,a)==fB(k,b) else 0
@table(3,MM,MM)
def gt(k: Nat, a: Nat, b: Nat) -> Real:
    return gr(k,a,b) if b<=a else 0
def gz(k: Nat, a: Nat, b: Nat) -> Real:
    return gt(k,max(a,b),min(a,b))
def gq(a: Nat, b: Nat) -> Real:
    return kA(a)*(kA(b)*gz(0,a,b)+kC()*gz(0,a,sw(b)))+kC()*(kA(b)*gz(0,sw(a),b)+kC()*gz(0,sw(a),sw(b)))
def ix(p: Nat, q: Nat) -> Nat:
    return p*nM(0)+q
def ZQ(p: Nat, q: Nat, r: Nat, s: Nat) -> Real:
    return gq(ix(p,q),ix(r,s))
def Z1(p: Nat, q: Nat, r: Nat, s: Nat) -> Real:
    return gz(1,ix(p,q),ix(r,s))
def Z3(p: Nat, q: Nat, r: Nat, s: Nat) -> Real:
    return gz(2,ix(p,q),ix(r,s))
@table(nM(0),nM(0))
def ZC(p: Nat, q: Nat) -> Real:
    return sum(fC(p,k)*fC(q,k) for k in range(nM(0)))
def zm(p: Nat, q: Nat) -> Real:
    return fM(ix(p,q))
def dl(p: Nat, q: Nat) -> Real:
    return 1 if p==q else 0
def W0(p: Nat, q: Nat, r: Nat, s: Nat) -> Real:
    return ZQ(r,s,p,q)+Z1(p,r,s,q)-Z3(p,s,r,q)-Z3(p,r,s,q)/2-dl(q,s)*ZC(p,r)+fY()*dl(p,r)*dl(q,s)
def W1(p: Nat, q: Nat, r: Nat, s: Nat) -> Real:
    return (W0(p,q,r,s)+W0(q,p,s,r))/2
@table(MM,MM)
def W2(a: Nat, b: Nat) -> Real:
    return 2*W1(a//nM(0),a%nM(0),b//nM(0),b%nM(0))
def H0(p: Nat, q: Nat) -> Real:
    return sum(-2*ZQ(r,q,r,p)-2*ZQ(q,r,p,r)+ZQ(r,q,p,r)+ZQ(q,r,r,p)+Z1(p,r,q,r)+1.5*Z3(p,r,q,r) for r in range(nM(0)))-sum((Z1(p,q,r,s)+Z1(r,s,p,q))*zm(r,s) for r in range(nM(0)) for s in range(nM(0)))+5*ZC(p,q)-10*fY()*dl(p,q)
C0 = sum(4*ZQ(p,q,p,q)-2*ZQ(p,q,q,p) for p in range(nM(0)) for q in range(nM(0)))+sum(Z1(p,q,r,s)*(zm(p,q)*zm(r,s)) for p in range(nM(0)) for q in range(nM(0)) for r in range(nM(0)) for s in range(nM(0)))
assert 0<=fY() and psd(nM(0),lambda p,q: hP(p,q)-H0(p,q))
@table(nP(0),3,7)
def zE(a: Nat, k: Nat, t: Nat) -> Real:
    return hE(0,pI(0,a),pJ(0,a),k,t)
@table(nP(0),3,7)
def zN(a: Nat, k: Nat, t: Nat) -> Real:
    return (-1)**t*zE(a,k,t)
@table(nP(0),3)
def zP(a: Nat, k: Nat) -> Real:
    return pc(0,sit(0,pI(0,a)),sit(0,pJ(0,a)),k)
@table(nS(0),nS(0),nS(0),nS(0),9)
def zF(s: Nat, t: Nat, u: Nat, v: Nat, n: Nat) -> Real:
    return fE(0,s,t,u,v,n) if t<=s and v<=u and n<=lmx(0,s)+lmx(0,t)+lmx(0,u)+lmx(0,v) else 0
def zG(s: Nat, t: Nat, u: Nat, v: Nat, n: Nat) -> Real:
    return zF(s,t,u,v,n) if t<=s and v<=u and n<=lmx(0,s)+lmx(0,t)+lmx(0,u)+lmx(0,v) else fE(0,s,t,u,v,n)
def zW(a: Nat, b: Nat, k: Nat, n: Nat) -> Real:
    x = zP(a,k)-zP(b,k)
    return sum(zE(a,k,t)*sum(0 if t+s<n or 2*n<t+s else zN(b,k,s)*qm_gauss_coefficient(t+s,n,x) for s in range(pL(0,b,k)+1)) for t in range(pL(0,a,k)+1))
def zQ(a: Nat, b: Nat) -> Real:
    @table(pL(0,a,1)+pL(0,b,1)+1)
    def wy(n: Nat) -> Real:
        return zW(a,b,1,n)
    @table(pL(0,a,2)+pL(0,b,2)+1)
    def wz(n: Nat) -> Real:
        return zW(a,b,2,n)
    return sum(zW(a,b,0,i)*sum(wy(j)*sum(wz(k)*zG(sit(0,pI(0,a)),sit(0,pJ(0,a)),sit(0,pI(0,b)),sit(0,pJ(0,b)),i+j+k) for k in range(pL(0,a,2)+pL(0,b,2)+1)) for j in range(pL(0,a,1)+pL(0,b,1)+1)) for i in range(pL(0,a,0)+pL(0,b,0)+1))
def zR(a: Nat, b: Nat) -> Real:
    return 0 if (pL(0,a,2)+pL(0,b,2))%2==1 and sum(abs(zW(a,b,2,n)) for n in range(pL(0,a,2)+pL(0,b,2)+1))==0 else zQ(a,b)
@table(nP(0),nP(0))
def zT(a: Nat, b: Nat) -> Real:
    return zR(a,b) if b<=a else 0
@table(nP(0),nM(0),nB(0))
def zA(a: Nat, p: Nat, j: Nat) -> Real:
    return sum(gsU(0,p,oLo(0,p)+i)*zT(max(a,pX(0,oLo(0,p)+i,j)),min(a,pX(0,oLo(0,p)+i,j))) for i in range(oLen(0,p)))
@table(nP(0),nM(0),nM(0))
def zB(a: Nat, p: Nat, q: Nat) -> Real:
    return sum(gsU(0,q,oLo(0,q)+i)*zA(a,p,oLo(0,q)+i) for i in range(oLen(0,q))) if q<=p else 0
@table(nM(0),nM(0),nM(0),nB(0))
def zC(p: Nat, q: Nat, r: Nat, j: Nat) -> Real:
    return sum(gsU(0,r,oLo(0,r)+i)*zB(pX(0,oLo(0,r)+i,j),p,q) for i in range(oLen(0,r))) if q<=p else 0
@table(nM(0),nM(0),nM(0),nM(0))
def zD(p: Nat, q: Nat, r: Nat, s: Nat) -> Real:
    return sum(gsU(0,s,oLo(0,s)+i)*zC(p,q,r,oLo(0,s)+i) for i in range(oLen(0,s))) if q<=p else 0
def zV(p: Nat, q: Nat, r: Nat, s: Nat) -> Real:
    return zD(max(p,q),min(p,q),r,s)
def U0(a: Nat, b: Nat) -> Real:
    return zV(a//nM(0),b//nM(0),a%nM(0),b%nM(0))
def U1(a: Nat, b: Nat) -> Real:
    return kA(a)*(kA(b)*U0(a,b)+kC()*U0(a,sw(b)))+kC()*(kA(b)*U0(sw(a),b)+kC()*U0(sw(a),sw(b)))
@table(4,kN(0),kN(0))
def bU(k: Nat, i: Nat, j: Nat) -> Real:
    return U1(kI(k,max(i,j)),kI(k,min(i,j)))+0.000000000001*dl(i,j) if i<kN(k) and j<kN(k) else 0
def W3(a: Nat, b: Nat) -> Real:
    return kA(a)*(kA(b)*W2(a,b)+kC()*W2(a,sw(b)))+kC()*(kA(b)*W2(sw(a),b)+kC()*W2(sw(a),sw(b)))
@table(4,kN(0),kN(0))
def bW(k: Nat, i: Nat, j: Nat) -> Real:
    return W3(kI(k,max(i,j)),kI(k,min(i,j)))+0.000000001*dl(i,j) if i<kN(k) and j<kN(k) else 0
@table(4,kN(0),kN(0))
def bX(k: Nat, j: Nat, i: Nat) -> Real:
    return sum(bW(k,i,l)*bU(k,j,l) for l in range(kN(k))) if i<kN(k) and j<kN(k) else 0
def r1(a: Nat, b: Nat) -> Real:
    return (bU(kB(a),kP(a),kP(b)) if kB(a)==kB(b) else 0)-U1(a,b)
def W4(a: Nat, b: Nat) -> Real:
    return bW(kB(a),kP(a),kP(b)) if kB(a)==kB(b) else 0
def r2(a: Nat, b: Nat) -> Real:
    return kA(a)*(kA(b)*W4(a,b)+kC()*W4(a,sw(b)))+kC()*(kA(b)*W4(sw(a),b)+kC()*W4(sw(a),sw(b)))-W2(a,b)
assert all(sum((abs(r1(a,b))+abs(r1(b,a)))/2 for b in range(MM))<=2*r1(a,a) for a in range(MM))
assert all(sum((abs(r2(a,b))+abs(r2(b,a)))/2 for b in range(MM))<=2*r2(a,a) for a in range(MM))
assert all(psd(kN(k),lambda i,j: bU(k,i,j)-(0.001 if i==j else 0)) and psd(kN(k),lambda i,j: bU(k,i,j)-(0 if i<j else (real(1) if i==j else real(2))*sum(bU(k,i,l)*bX(k,j,l) for l in range(kN(k))))) for k in range(4))

def rr(i: Nat) -> Real:
    return 0.01*(exp(i/100000)-1)
def ul(j: Nat, a: Real, b: Real, x: Real) -> Real:
    q = uA(j)**2
    return uC(j)*exp(-q*a)*(1-q*(x-a))-abs(uC(j))*exp(-q*a)*(q*(b-a))**2
def um(a: Real, b: Real) -> Real:
    return min(sum(ul(j,a**2,b**2,a**2) for j in range(uN())),sum(ul(j,a**2,b**2,b**2) for j in range(uN())))
@table(1400000)
def uu(i: Nat) -> Real:
    return um(rr(i),rr(i+1))
ue = sum(uC(j) if uA(j)==0 else -(abs(uC(j))*exp(-uA(j)**2*rr(1400000)**2)) for j in range(uN()))
assert all(0<uu(i) and 1/uu(i)+0.12*exp(-0.004*rr(i)**2)-0.001<=1/rr(i+1) for i in range(1400000))
assert 0<ue and 1/ue+0.12*exp(-0.004*rr(1400000)**2)-0.001<=0

assert nB(0)<=bN() and eLo()<=-6*(0.52411+sum(tD(c) for c in range(5)))-2.4636-C0-30*fY()+sum(nZ(a)*nZ(b)/sqrt(sum((0.83*nX(a,k)-0.83*nX(b,k))**2 for k in range(3))) for a in range(3) for b in range(a))

def gT(i0: Nat) -> Real: ...
def gE(i0: Nat) -> Real: ...
def dN(i0: Nat) -> Nat: ...
def dX(i0: Nat, i1: Nat) -> Nat: ...
def dC(i0: Nat, i1: Nat) -> Real: ...
def eUp() -> Real: ...
def dig(x: Nat, i: Nat) -> Nat:
    return x%128 if i==0 else dig(x//128,i-1)
def dlt(x: Nat, i: Nat) -> Nat:
    return x//128 if i==0 else x%128+128*dlt(x//128,i-1)
def kin(g: Nat, i: Nat, j: Nat) -> Real:
    return sum(prod(qm_slopes(ex(g,sit(g,i)),cen(g,sit(g,i),k),lpw(g,i,k),ex(g,sit(g,j)),cen(g,sit(g,j),k),lpw(g,j,k)) if k==m else qm_overlap(ex(g,sit(g,i)),cen(g,sit(g,i),k),lpw(g,i,k),ex(g,sit(g,j)),cen(g,sit(g,j),k),lpw(g,j,k)) for k in range(3))/2 for m in range(3))
def nuc(g: Nat, c: Nat, i: Nat, j: Nat) -> Real:
    p = ex(g,sit(g,i))+ex(g,sit(g,j))
    return 2*pi/p*sum(hE(g,i,j,0,t)*sum(hE(g,i,j,1,u)*sum(hE(g,i,j,2,v)*qm_hermite_coulomb(p,t,u,v,pc(g,sit(g,i),sit(g,j),0)-gT(g)*nX(c,0),pc(g,sit(g,i),sit(g,j),1)-gT(g)*nX(c,1),pc(g,sit(g,i),sit(g,j),2)-gT(g)*nX(c,2)) for v in range(lpw(g,i,2)+lpw(g,j,2)+1)) for u in range(lpw(g,i,1)+lpw(g,j,1)+1)) for t in range(lpw(g,i,0)+lpw(g,j,0)+1))
def hco(g: Nat, i: Nat, j: Nat) -> Real:
    return kin(g,i,j)-sum(nZ(c)*nuc(g,c,i,j) for c in range(3))
@table(8)
def sgn(i: Nat) -> Real:
    return (-1)**i
def ovl(n: Nat, x: Nat, y: Nat) -> Real:
    return 1 if n==0 else sum(sgn(i)*ovl(n-1,x//128,dlt(y,i)) if x%128==dig(y,i) else 0 for i in range(n))
def cnt(s: Nat, n: Nat, x: Nat) -> Nat:
    return 0 if n==0 else cnt(s,n-1,x//128)+(1 if x%128%2==s else 0)
def nrm(g: Nat) -> Real:
    return sum(dC(g,a)*ovl(6,dX(g,a),dX(g,b))*dC(g,b) for a in range(dN(g)) for b in range(dN(g)))
def eH0(g: Nat, i: Nat, j: Nat) -> Real:
    return hco(g,i,j)
def eH(g: Nat, p: Nat, q: Nat) -> Real:
    return sum(gsU(g,p,i)*eH0(g,i,j)*gsU(g,q,j) for i in range(nB(g)) for j in range(nB(g)))
def eK0(g: Nat, i: Nat, j: Nat) -> Real:
    return kin(g,i,j)
def eK(g: Nat, p: Nat, q: Nat) -> Real:
    return sum(gsU(g,p,i)*eK0(g,i,j)*gsU(g,q,j) for i in range(nB(g)) for j in range(nB(g)))
def eh(g: Nat, k: Nat, p: Nat, q: Nat) -> Real:
    return (eH(g,p//2,q//2) if k==0 else eK(g,p//2,q//2)) if p%2==q%2 else 0
def eg(g: Nat, p: Nat, q: Nat, r: Nat, s: Nat) -> Real:
    return eV(g,p//2,q//2,r//2,s//2) if p%2==q%2 and r%2==s%2 else 0
def ea0(g: Nat, k: Nat, p: Nat, x: Nat, y: Nat) -> Real:
    return eh(g,k,p,y%128)
def eb0(g: Nat, k: Nat, p: Nat, x: Nat, y: Nat) -> Real:
    return eg(g,k,y%128,p,y//128%128)-eg(g,k,y//128%128,p,y%128)
def ea1(g: Nat, k: Nat, p: Nat, x: Nat, y: Nat) -> Real:
    return sum(sgn(i)*ea0(g,k,p,x//128,dlt(y,i)) if x%128==dig(y,i) else 0 for i in range(2))
def ea2(g: Nat, k: Nat, p: Nat, x: Nat, y: Nat) -> Real:
    return sum(sgn(i)*ea1(g,k,p,x//128,dlt(y,i)) if x%128==dig(y,i) else 0 for i in range(3))
def ea3(g: Nat, k: Nat, p: Nat, x: Nat, y: Nat) -> Real:
    return sum(sgn(i)*ea2(g,k,p,x//128,dlt(y,i)) if x%128==dig(y,i) else 0 for i in range(4))
def ea4(g: Nat, k: Nat, p: Nat, x: Nat, y: Nat) -> Real:
    return sum(sgn(i)*ea3(g,k,p,x//128,dlt(y,i)) if x%128==dig(y,i) else 0 for i in range(5))
def ea5(g: Nat, k: Nat, p: Nat, x: Nat, y: Nat) -> Real:
    return sum(sgn(i)*ea4(g,k,p,x//128,dlt(y,i)) if x%128==dig(y,i) else 0 for i in range(6))
def eb1(g: Nat, k: Nat, p: Nat, x: Nat, y: Nat) -> Real:
    return sum(sgn(i)*eb0(g,k,p,x//128,dlt(y,i)) if x%128==dig(y,i) else 0 for i in range(3))
def eb2(g: Nat, k: Nat, p: Nat, x: Nat, y: Nat) -> Real:
    return sum(sgn(i)*eb1(g,k,p,x//128,dlt(y,i)) if x%128==dig(y,i) else 0 for i in range(4))
def eb3(g: Nat, k: Nat, p: Nat, x: Nat, y: Nat) -> Real:
    return sum(sgn(i)*eb2(g,k,p,x//128,dlt(y,i)) if x%128==dig(y,i) else 0 for i in range(5))
def eb4(g: Nat, k: Nat, p: Nat, x: Nat, y: Nat) -> Real:
    return sum(sgn(i)*eb3(g,k,p,x//128,dlt(y,i)) if x%128==dig(y,i) else 0 for i in range(6))
def eS1(g: Nat, k: Nat) -> Real:
    return sum(dC(g,a)*sum(sgn(i)*-ea5(g,k,dig(dX(g,a),i),dlt(dX(g,a),i),dX(g,b)) for i in range(6))*dC(g,b) for a in range(dN(g)) for b in range(dN(g)))
def eS2(g: Nat, k: Nat) -> Real:
    return sum(dC(g,a)*sum(sgn(i)*sum(sgn(j)*eb4(g,dig(dX(g,a),i),dig(dlt(dX(g,a),i),j),dlt(dlt(dX(g,a),i),j),dX(g,b)) for j in range(5)) for i in range(6))*dC(g,b) for a in range(dN(g)) for b in range(dN(g)))
def enn(g: Nat) -> Real:
    return sum(nZ(a)*nZ(b)/sqrt(sum((gT(g)*nX(a,k)-gT(g)*nX(b,k))**2 for k in range(3))) for a in range(3) for b in range(a))
def fin(g: Nat, E: Real, T: Real, N: Real) -> Real:
    return max((gT(g)/gE(g-1))**2*T+gT(g)/gE(g-1)*(enn(g)*N+E-T)-eUp()*N,(gT(g)/gE(g))**2*T+gT(g)/gE(g)*(enn(g)*N+E-T)-eUp()*N) if 0<T else 1
def top(g: Nat) -> Real:
    @table(nP(g),3,7)
    def lE(a: Nat, k: Nat, t: Nat) -> Real:
        return hE(g,pI(g,a),pJ(g,a),k,t)
    @table(nP(g),3,7)
    def lN(a: Nat, k: Nat, t: Nat) -> Real:
        return (-1)**t*lE(a,k,t)
    @table(nP(g),3)
    def lP(a: Nat, k: Nat) -> Real:
        return pc(g,sit(g,pI(g,a)),sit(g,pJ(g,a)),k)
    @table(nS(g),nS(g),nS(g),nS(g),9)
    def lF(s: Nat, t: Nat, u: Nat, v: Nat, n: Nat) -> Real:
        return fE(g,s,t,u,v,n) if t<=s and v<=u and n<=lmx(g,s)+lmx(g,t)+lmx(g,u)+lmx(g,v) else 0
    def lG(s: Nat, t: Nat, u: Nat, v: Nat, n: Nat) -> Real:
        return lF(s,t,u,v,n) if t<=s and v<=u and n<=lmx(g,s)+lmx(g,t)+lmx(g,u)+lmx(g,v) else fE(g,s,t,u,v,n)
    def lW(a: Nat, b: Nat, k: Nat, n: Nat) -> Real:
        x = lP(a,k)-lP(b,k)
        return sum(lE(a,k,t)*sum(0 if t+s<n or 2*n<t+s else lN(b,k,s)*qm_gauss_coefficient(t+s,n,x) for s in range(pL(g,b,k)+1)) for t in range(pL(g,a,k)+1))
    def lQ(a: Nat, b: Nat) -> Real:
        @table(pL(g,a,1)+pL(g,b,1)+1)
        def wy(n: Nat) -> Real:
            return lW(a,b,1,n)
        @table(pL(g,a,2)+pL(g,b,2)+1)
        def wz(n: Nat) -> Real:
            return lW(a,b,2,n)
        return sum(lW(a,b,0,i)*sum(wy(j)*sum(wz(k)*lG(sit(g,pI(g,a)),sit(g,pJ(g,a)),sit(g,pI(g,b)),sit(g,pJ(g,b)),i+j+k) for k in range(pL(g,a,2)+pL(g,b,2)+1)) for j in range(pL(g,a,1)+pL(g,b,1)+1)) for i in range(pL(g,a,0)+pL(g,b,0)+1))
    def lR(a: Nat, b: Nat) -> Real:
        return 0 if (pL(g,a,2)+pL(g,b,2))%2==1 and sum(abs(lW(a,b,2,n)) for n in range(pL(g,a,2)+pL(g,b,2)+1))==0 else lQ(a,b)
    @table(nP(g),nP(g))
    def lT(a: Nat, b: Nat) -> Real:
        return lR(a,b) if b<=a else 0
    @table(nP(g),nM(g),nB(g))
    def lA(a: Nat, p: Nat, j: Nat) -> Real:
        return sum(gsU(g,p,oLo(g,p)+i)*lT(max(a,pX(g,oLo(g,p)+i,j)),min(a,pX(g,oLo(g,p)+i,j))) for i in range(oLen(g,p)))
    @table(nP(g),nM(g),nM(g))
    def lB(a: Nat, p: Nat, q: Nat) -> Real:
        return sum(gsU(g,q,oLo(g,q)+i)*lA(a,p,oLo(g,q)+i) for i in range(oLen(g,q))) if q<=p else 0
    @table(nM(g),nM(g),nM(g),nB(g))
    def lC(p: Nat, q: Nat, r: Nat, j: Nat) -> Real:
        return sum(gsU(g,r,oLo(g,r)+i)*lB(pX(g,oLo(g,r)+i,j),p,q) for i in range(oLen(g,r))) if q<=p else 0
    @table(nM(g),nM(g),nM(g),nM(g))
    def lD(p: Nat, q: Nat, r: Nat, s: Nat) -> Real:
        return sum(gsU(g,s,oLo(g,s)+i)*lC(p,q,r,oLo(g,s)+i) for i in range(oLen(g,s))) if q<=p else 0
    def lV(p: Nat, q: Nat, r: Nat, s: Nat) -> Real:
        return lD(max(p,q),min(p,q),r,s)
    @table(nB(g),nB(g))
    def lH0(i: Nat, j: Nat) -> Real:
        return hco(g,i,j)
    @table(nM(g),nM(g))
    def lH(p: Nat, q: Nat) -> Real:
        return sum(gsU(g,p,i)*lH0(i,j)*gsU(g,q,j) for i in range(nB(g)) for j in range(nB(g)))
    @table(nB(g),nB(g))
    def lK0(i: Nat, j: Nat) -> Real:
        return kin(g,i,j)
    @table(nM(g),nM(g))
    def lK(p: Nat, q: Nat) -> Real:
        return sum(gsU(g,p,i)*lK0(i,j)*gsU(g,q,j) for i in range(nB(g)) for j in range(nB(g)))
    def lh(k: Nat, p: Nat, q: Nat) -> Real:
        return (lH(p//2,q//2) if k==0 else lK(p//2,q//2)) if p%2==q%2 else 0
    def lg(p: Nat, q: Nat, r: Nat, s: Nat) -> Real:
        return lV(p//2,q//2,r//2,s//2) if p%2==q%2 and r%2==s%2 else 0
    def la0(k: Nat, p: Nat, x: Nat, y: Nat) -> Real:
        return lh(k,p,y%128)
    def lb0(k: Nat, p: Nat, x: Nat, y: Nat) -> Real:
        return lg(k,y%128,p,y//128%128)-lg(k,y//128%128,p,y%128)
    def la1(k: Nat, p: Nat, x: Nat, y: Nat) -> Real:
        return sum(sgn(i)*la0(k,p,x//128,dlt(y,i)) if x%128==dig(y,i) else 0 for i in range(2))
    def la2(k: Nat, p: Nat, x: Nat, y: Nat) -> Real:
        return sum(sgn(i)*la1(k,p,x//128,dlt(y,i)) if x%128==dig(y,i) else 0 for i in range(3))
    def la3(k: Nat, p: Nat, x: Nat, y: Nat) -> Real:
        return sum(sgn(i)*la2(k,p,x//128,dlt(y,i)) if x%128==dig(y,i) else 0 for i in range(4))
    def la4(k: Nat, p: Nat, x: Nat, y: Nat) -> Real:
        return sum(sgn(i)*la3(k,p,x//128,dlt(y,i)) if x%128==dig(y,i) else 0 for i in range(5))
    def la5(k: Nat, p: Nat, x: Nat, y: Nat) -> Real:
        return sum(sgn(i)*la4(k,p,x//128,dlt(y,i)) if x%128==dig(y,i) else 0 for i in range(6))
    def lb1(k: Nat, p: Nat, x: Nat, y: Nat) -> Real:
        return sum(sgn(i)*lb0(k,p,x//128,dlt(y,i)) if x%128==dig(y,i) else 0 for i in range(3))
    def lb2(k: Nat, p: Nat, x: Nat, y: Nat) -> Real:
        return sum(sgn(i)*lb1(k,p,x//128,dlt(y,i)) if x%128==dig(y,i) else 0 for i in range(4))
    def lb3(k: Nat, p: Nat, x: Nat, y: Nat) -> Real:
        return sum(sgn(i)*lb2(k,p,x//128,dlt(y,i)) if x%128==dig(y,i) else 0 for i in range(5))
    def lb4(k: Nat, p: Nat, x: Nat, y: Nat) -> Real:
        return sum(sgn(i)*lb3(k,p,x//128,dlt(y,i)) if x%128==dig(y,i) else 0 for i in range(6))
    def lS1(k: Nat) -> Real:
        return sum(dC(g,a)*sum(sgn(i)*-la5(k,dig(dX(g,a),i),dlt(dX(g,a),i),dX(g,b)) for i in range(6))*dC(g,b) for a in range(dN(g)) for b in range(dN(g)))
    def lS2(k: Nat) -> Real:
        return sum(dC(g,a)*sum(sgn(i)*sum(sgn(j)*lb4(dig(dX(g,a),i),dig(dlt(dX(g,a),i),j),dlt(dlt(dX(g,a),i),j),dX(g,b)) for j in range(5)) for i in range(6))*dC(g,b) for a in range(dN(g)) for b in range(dN(g)))
    return fin(g,lS1(0)+lS2(0)/2,lS1(1),nrm(g))
assert all(0<gT(g) and all(cnt(0,6,dX(g,a))==3 and cnt(1,6,dX(g,a))==3 and all(dig(dX(g,a),i)<2*nM(g) for i in range(6)) for a in range(dN(g))) for g in range(8))
assert all(show(top(g+1))<0 for g in range(7))
assert all(0<gE(g) for g in range(8)) and gE(0)<=0.83 and 1.2<=gE(7)

assert -17.95006<=eLo() and eUp()<-17.82174
```

The certificate's arrays, by value or by size: sit: 8 × 1600; lpw: 8 × 1600 × 3; lmx: 8 × 170; nS = [23, 25, 25, 25, 25, 25, 25, 25]; nB = [137, 80, 80, 80, 80, 80, 80, 80]; nP = [9453, 3240, 3240, 3240, 3240, 3240, 3240, 3240]; nM = [64, 52, 44, 38, 38, 38, 38, 44]; pI: 8 × 9900; pJ: 8 × 9900; pX: 8 × 140 × 140; oLo: 8 × 70; oLen: 8 × 70; lex: 8 × 170; cen: 8 × 170 × 3; oC: 8 × 70 × 140; gT = [0.83, 0.831, 0.864, 0.913, 0.977, 1.05, 1.12, 1.178]; bS = 157; bN = 1285; wB = 312; wA = 626; wS: 626; wI: 626; wX: 170 × 8; uN = 26; uA: 26; uC: 26; tN = 392; tU: 4 × 392 × 1285; tG: 4 × 392 × 1285; tD = [0.045534000000000005, 0.009106800000000002, 0.018213600000000003, 0.0015178000000000004, 0.0015178000000000004]; hP: 64 × 64; qB: 1285; qP: 1285; qN = [859, 426]; qI: 2 × 1285; qA: 4 × 392; dN = [0, 3000, 1500, 1500, 1500, 1500, 1500, 1500]; dX: 8 × 6000; dC: 8 × 6000; gE = [0.829999999999, 0.8487, 0.889, 0.945, 1.014, 1.085, 1.149, 1.200000000001]; eUp = -17.82175; kA: 4096; kC = 0.7071067811865476; kN = [1200, 1136, 880, 880]; kI: 4 × 1200; kB: 4096; kP: 4096; fL: 3934754; fO: 3 × 4096; fN: 3 × 4096; fB: 3 × 4096; fS: 3 × 4096; fM: 4096; fE0 = 0.0; fC: 64 × 64; fY = 0.19497352928527845; eLo = -17.949561852742207.

The calls to `show` printed:

```text
[-0.0001215439557875917362644961 +/- 3.20e-29]
[-0.0001510928954301939152053451 +/- 7.58e-30]
[-0.003039125473038274853002005 +/- 3.78e-28]
[-0.001435369916288756875825841 +/- 4.45e-28]
[-0.001728312440199755754197261 +/- 5.14e-29]
[-0.001335645557859682557856378 +/- 1.42e-29]
[-0.0006896316881621550904810310 +/- 4.41e-30]
```

## Proof

Comments that start with `-->` or `/->` are Lean's own output: what is new in the first goal and its hypotheses before the next tactic, apart from very long entries. In them, … is a subterm that hasn't changed since that goal or hypothesis was last shown.

```lean
-- Left out here: 1439 repetitive declarations (Config, unit, unitOf, …, RS).
section
noncomputable section
namespace My
open QM Real Finset Numerics
def n2 (X : Space) := X 0^2+X 1^2+X 2^2
lemma RS_mul (c F l X) : c * RS F l X = RS (fun n => c * F n) l X := by
  simp only [RS, mul_sum, mul_left_comm c]
lemma hg_RS (p l X) : hermiteGauss p l X = RS (fun n => (-2*p)^n*exp (-p*n2 X)) l X := by
  have e : exp (-p*n2 X) = exp (-p * X 0 ^ 2) * exp (-p * X 1 ^ 2) * exp (-p * X 2 ^ 2) := by
    simp only [← exp_add, n2]; congr 1; /-> ⊢ -p * (X.ofLp 0 ^ 2 + X.ofLp 1 ^ 2 + X.ofLp 2 ^ 2) = -p * X.ofLp 0 ^ 2 + -p * X.ofLp 1 ^ 2 + -p * X.ofLp 2 ^ 2 -/ ring
  simp only [hermiteGauss_eq_prod, Fin.prod_univ_three, RS]
  --> ⊢ HermiteGaussian.D (l 0) p (X.ofLp 0) * HermiteGaussian.D (l 1) p (X.ofLp 1) * HermiteGaussian.D (l 2) p (X.ofLp 2) = ∑ x ∈ range (l 0 + 1), qm_gauss_coefficient (l 0) x (X.ofLp 0) * ∑ x_1 ∈ range (l 1 + 1), qm_gauss_coefficient (l 1) x_1 (X.ofLp 1) * ∑ x_2 ∈ range (l 2 + 1), qm_gauss_coefficient (l 2) x_2 (X.ofLp 2) * ((-2 * p) ^ (x + x_1 + x_2) * rexp (-p * n2 X))
  rw [mul_assoc (HermiteGaussian.D _ _ _)]
  --> ⊢ HermiteGaussian.D (l 0) p (X.ofLp 0) * (HermiteGaussian.D (l 1) p (X.ofLp 1) * HermiteGaussian.D (l 2) p (X.ofLp 2)) = ∑ x ∈ range (l 0 + 1), qm_gauss_coefficient (l 0) x (X.ofLp 0) * ∑ x_1 ∈ range (l 1 + 1), qm_gauss_coefficient (l 1) x_1 (X.ofLp 1) * ∑ x_2 ∈ range (l 2 + 1), qm_gauss_coefficient (l 2) x_2 (X.ofLp 2) * ((-2 * p) ^ (x + x_1 + x_2) * rexp (-p * n2 X))
  simp only [HermiteGaussian.D_eq_sum (Nat.lt_add_one _), sum_mul]
  --> ⊢ ∑ i ∈ range (l 0 + 1), qm_gauss_coefficient (l 0) i (X.ofLp 0) * ((-2 * p) ^ i * rexp (-p * X.ofLp 0 ^ 2)) * ∑ i ∈ range (l 1 + 1), qm_gauss_coefficient (l 1) i (X.ofLp 1) * ((-2 * p) ^ i * rexp (-p * X.ofLp 1 ^ 2)) * ∑ n ∈ range (l 2 + 1), qm_gauss_coefficient (l 2) n (X.ofLp 2) * ((-2 * p) ^ n * rexp (-p * X.ofLp 2 ^ 2)) = …
  simp only [mul_sum, e]
  exact sum_congr rfl fun i _ => sum_congr rfl fun j _ => sum_congr rfl fun k _ => by ring
lemma RS_int (F : ℝ → ℕ → ℝ) (h : ∀ n, Continuous fun w => F w n) (l X) :
    ∫ w in (0:ℝ)..1, RS (F w) l X = RS (fun n => ∫ w in (0:ℝ)..1, F w n) l X := by
  simp only [RS, mul_sum, ← intervalIntegral.integral_const_mul, ← sum_product']
  exact intervalIntegral.integral_finsetSum fun _ _ => Continuous.intervalIntegrable (by fun_prop) 0 1
def uf (r : ℝ) := ∑ j ∈ range uN, uC j * exp (-uA j^2*r^2)
def Kf (k : ℕ) (x : Space) : ℝ := if k=0 then 1/‖x‖ else if k=1 then (1/‖x‖)*(1/‖x‖) else
  if k=2 then exp (-0.004*‖x‖^2) else if k=3 then exp (-0.008*‖x‖^2) else uf ‖x‖
lemma wG {q : ℝ} (h : 0 ≤ q) (C : Space) : Weight fun x : Space => exp (-q*‖x-C‖^2) := by
  fun_prop (disch := positivity)
lemma wK (k C) : Weight fun x => Kf k (x-C) := by
  unfold Kf uf; /-> ⊢ Weight fun x => if k = 0 then 1 / ‖x - C‖ else if k = 1 then 1 / ‖x - C‖ * (1 / ‖x - C‖) else if k = 2 then rexp (-4e-3 * ‖x - C‖ ^ 2) else if k = 3 then rexp (-8e-3 * ‖x - C‖ ^ 2) else ∑ j ∈ range uN, uC j * rexp (-uA j ^ 2 * ‖x - C‖ ^ 2) -/ split_ifs <;> fun_prop (disch := positivity)
lemma invsq {p} (hp : 0 < p) (l P C) : ∫ x, Kf 1 (x-C) * hermiteGauss p l (P-x) =
    2*p*√(π/p)^3 * ∫ w in (0:ℝ)..1, hermiteGauss (p*(1-w^2)) l (P-C) := by
  have away : ∀ᵐ x : Space, 0 < ‖x - C‖ := (Measure.ae_ne volume C).mono fun x => norm_sub_pos_iff.2
  have e (r : ℝ) (h : 0 < r) : ∫ q in Set.Ioi 0, exp (-q*r^2) = 1/r*(1/r) := by
    simp only [show ∀ q:ℝ, -q*r^2 = -r^2*q from fun _ => by ring]
    --> ⊢ ∫ (q : ℝ) in Set.Ioi 0, rexp (-r ^ 2 * q) = 1 / r * (1 / r)
    rw [integral_exp_mul_Ioi (by nlinarith)]; simp; /-> ⊢ (r ^ 2)⁻¹ = r⁻¹ * r⁻¹ -/ ring
  have I : Integrable (Function.uncurry fun (x : Space) (q : ℝ) => exp (-q*‖x-C‖^2)*hermiteGauss p l (P-x)) (volume.prod (volume.restrict (Set.Ioi 0))) := by
    rw [integrable_prod_iff (Continuous.aestronglyMeasurable (by unfold Function.uncurry; /-> ⊢ Continuous fun a => (fun x q => rexp (-q * ‖x - C‖ ^ 2) * hermiteGauss p l (P - x)) a.1 a.2 -/ fun_prop))]
    --> ⊢ (∀ᵐ (x : Space), Integrable (fun y => Function.uncurry (fun x q => …) (x, y)) (volume.restrict (Set.Ioi 0))) ∧ Integrable (fun x => ∫ (y : ℝ) in Set.Ioi 0, ‖Function.uncurry (fun x q => rexp (-q * ‖x - C‖ ^ 2) * hermiteGauss p l (P - x)) (x, y)‖) volume
    simp only [Function.uncurry]
    --> ⊢ (∀ᵐ (x : Space), Integrable (fun y => rexp (-y * ‖x - C‖ ^ 2) * hermiteGauss p l (P - x)) (volume.restrict (Set.Ioi 0))) ∧ Integrable (fun x => ∫ (y : ℝ) in Set.Ioi 0, ‖rexp (-y * ‖x - C‖ ^ 2) * hermiteGauss p l (P - x)‖) volume
    refine ⟨away.mono fun x h => (Integrable.of_integral_ne_zero (by rw [e _ h]; positivity)).mul_const _, ?_⟩
    --> ⊢ Integrable (fun x => ∫ (y : ℝ) in Set.Ioi 0, ‖rexp (-y * ‖x - C‖ ^ 2) * hermiteGauss p l (P - x)‖) volume
    refine ((wK 1 C).mul_rapid (HermiteGaussian.rapid (l:=l) (P:=P) hp).abs).integrable.congr (away.mono fun x h => ?_)
    --> x : Space;  h : 0 < ‖x - C‖  ⊢ (fun x => Kf 1 (x - C) * |hermiteGauss p l (P - x)|) x = … x
    simp only [norm_mul, norm_eq_abs, abs_exp, integral_mul_const, e _ h]; /-> ⊢ Kf 1 (x - C) * |hermiteGauss p l (P - x)| = 1 / ‖x - C‖ * (1 / ‖x - C‖) * |hermiteGauss p l (P - x)| -/ rfl
  have im : (fun w : ℝ => p/w^2-p) '' Set.Ioo 0 1 = Set.Ioi 0 := by
    ext q; constructor
    --> q : ℝ  ⊢ q ∈ (fun w => p / w ^ 2 - p) '' Set.Ioo 0 1 → q ∈ Set.Ioi 0
    · rintro ⟨w, ⟨a,b⟩, rfl⟩
      --> w : ℝ;  a : 0 < w;  b : w < 1  ⊢ (fun w => p / w ^ 2 - p) w ∈ Set.Ioi 0
      simp only [Set.mem_Ioi, sub_pos]; rw [lt_div_iff₀ (by positivity)]
      --> ⊢ p * w ^ 2 < p
      exact mul_lt_of_lt_one_right hp (by nlinarith)
    --> q : ℝ  ⊢ q ∈ Set.Ioi 0 → q ∈ (fun w => p / w ^ 2 - p) '' Set.Ioo 0 1
    · intro (h : 0 < q)
      --> h : 0 < q
      refine ⟨√(p/(p+q)), ⟨by positivity, ?_⟩, ?_⟩
      --> ⊢ √(p / (p + q)) < 1
      · rw [sqrt_lt' one_pos, div_lt_iff₀ (by positivity)]; /-> ⊢ p < 1 ^ 2 * (p + q) -/ linarith
      --> ⊢ (fun w => p / w ^ 2 - p) √(p / (p + q)) = q
      · dsimp only; rw [sq_sqrt (by positivity)]; field_simp; /-> ⊢ p + q - p = q -/ ring
  trans ∫ x, ∫ q in Set.Ioi 0, exp (-q*‖x-C‖^2)*hermiteGauss p l (P-x)
  --> ⊢ … = ∫ (x : Space), ∫ (q : ℝ) in Set.Ioi 0, rexp (-q * ‖x - C‖ ^ 2) * hermiteGauss p l (P - x)
  · exact integral_congr_ae (away.mono fun x h => by simp only [integral_mul_const, e _ h]; /-> x : Space;  h : 0 < ‖x - C‖  ⊢ Kf 1 (x - C) * hermiteGauss p l (P - x) = 1 / ‖x - C‖ * (1 / ‖x - C‖) * hermiteGauss p l (P - x) -/ rfl)
  --> ⊢ ∫ (x : Space), ∫ (q : ℝ) in Set.Ioi 0, rexp (-q * ‖x - C‖ ^ 2) * hermiteGauss p l (P - x) = …
  rw [integral_integral_swap I, setIntegral_congr_fun measurableSet_Ioi (fun q (h : 0<q) => hermiteGauss_gaussian hp h.le), ← im,
    integral_image_eq_integral_abs_deriv_smul (f' := fun w => -(2*p/w^3)) measurableSet_Ioo,
    intervalIntegral.integral_of_le zero_le_one, integral_Ioc_eq_integral_Ioo, ← integral_const_mul]
  --> ⊢ ∫ (x : ℝ) in Set.Ioo 0 1, |(-(2 * p / x ^ 3))| • (√(π / (p + (p / x ^ 2 - p))) ^ 3 * hermiteGauss (p * (p / x ^ 2 - p) / (p + (p / x ^ 2 - p))) l (P - C)) = ∫ (a : ℝ) in Set.Ioo 0 1, 2 * p * √(π / p) ^ 3 * hermiteGauss (p * (1 - a ^ 2)) l (P - C) ∂volume
  · refine setIntegral_congr_fun measurableSet_Ioo fun w ⟨h,_⟩ => ?_
    --> w : ℝ;  x✝ : w ∈ Set.Ioo 0 1;  h : 0 < w;  right✝ : w < 1
    --> ⊢ |(-(2 * p / w ^ 3))| • (√(π / (p + (p / w ^ 2 - p))) ^ 3 * hermiteGauss (p * (p / w ^ 2 - p) / (p + (p / w ^ 2 - p))) l (P - C)) = 2 * p * √(π / p) ^ 3 * hermiteGauss (p * (1 - w ^ 2)) l (P - C)
    simp only [add_sub_cancel, smul_eq_mul, abs_neg]
    --> ⊢ |2 * p / w ^ 3| * (√(π / (p / w ^ 2)) ^ 3 * hermiteGauss (p * (p / w ^ 2 - p) / (p / w ^ 2)) l (P - C)) = …
    rw [abs_of_pos (by positivity), show p*(p/w^2-p)/(p/w^2) = p*(1-w^2) by field_simp,
      show π/(p/w^2) = π/p*w^2 by field_simp, sqrt_mul (by positivity), sqrt_sq h.le]
    --> ⊢ 2 * p / w ^ 3 * ((√(π / p) * w) ^ 3 * …) = 2 * p * √(π / p) ^ 3 * hermiteGauss (p * (1 - w ^ 2)) l (P - C)
    field_simp
  --> ⊢ ∀ x ∈ Set.Ioo 0 1, HasDerivWithinAt (fun w => p / w ^ 2 - p) (-(2 * p / x ^ 3)) (Set.Ioo 0 1) x
  · rintro w ⟨h,_⟩
    --> w : ℝ;  h : 0 < w;  right✝ : w < 1
    --> ⊢ HasDerivWithinAt (fun w => p / w ^ 2 - p) (-(2 * p / w ^ 3)) (Set.Ioo 0 1) w
    exact ((((hasDerivAt_const w p).div (hasDerivAt_pow 2 w) (by positivity)).sub_const p).congr_deriv (by push_cast; field_simp; ring)).hasDerivWithinAt
  --> ⊢ Set.InjOn (fun w => p / w ^ 2 - p) (Set.Ioo 0 1)
  · rintro a ⟨ha,_⟩ b ⟨hb,_⟩ h
    --> a : ℝ;  ha : 0 < a;  right✝¹ : a < 1;  b : ℝ;  hb : 0 < b;  right✝ : b < 1
    --> h : (fun w => p / w ^ 2 - p) a = (fun w => p / w ^ 2 - p) b  ⊢ a = b
    simp only [sub_left_inj] at h; field_simp at h; /-> h : b ^ 2 = a ^ 2 -/ nlinarith
lemma potG {p q} (hp : 0 < p) (hq : 0 ≤ q) (l P C) : ∫ x, exp (-q*‖x-C‖^2) * hermiteGauss p l (P-x) = RS (fG q p (n2 (P-C))) l (P-C) := by
  rw [hermiteGauss_gaussian hp hq, hg_RS, RS_mul]; /-> ⊢ RS (fun n => √(π / (p + q)) ^ 3 * ((-2 * (p * q / (p + q))) ^ n * rexp (-(p * q / (p + q)) * n2 (P - C)))) l (P - C) = RS (fG q p (n2 (P - C))) l (P - C) -/ rfl
lemma pot {p} (hp : 0 < p) (k l P C) : ∫ x, Kf k (x-C) * hermiteGauss p l (P-x) = RS (fK k p (n2 (P-C))) l (P-C) := by
  match k with
  | 0 =>
    --> ⊢ ∫ (x : Space), Kf 0 (x - C) * hermiteGauss p l (P - x) = RS (fK 0 p (n2 (P - C))) l (P - C)
    refine (hermiteGauss_coulomb hp).trans ?_
    --> ⊢ 2 * π / p * hermiteCoulomb 0 p l (P - C) = RS (fK 0 p (n2 (P - C))) l (P - C)
    simp only [hermiteCoulomb_eq_sum, zero_add]
    --> ⊢ 2 * π / p * ∑ x ∈ range (l 0 + 1), qm_gauss_coefficient (l 0) x ((P - C).ofLp 0) * ∑ x_1 ∈ range (l 1 + 1), qm_gauss_coefficient (l 1) x_1 ((P - C).ofLp 1) * ∑ x_2 ∈ range (l 2 + 1), qm_gauss_coefficient (l 2) x_2 ((P - C).ofLp 2) * ((-2 * p) ^ (x + x_1 + x_2) * boys (x + x_1 + x_2) (p * ((P - C).ofLp 0 ^ 2 + (P - C).ofLp 1 ^ 2 + (P - C).ofLp 2 ^ 2))) = RS (fK 0 p (n2 (P - C))) l (P - C)
    exact RS_mul _ (fun n => (-2*p)^n*boys n (p*n2 (P-C))) _ _
  | 1 =>
    --> ⊢ ∫ (x : Space), Kf 1 (x - C) * hermiteGauss p l (P - x) = RS (fK 1 p (n2 (P - C))) l (P - C)
    rw [invsq hp]; simp only [hg_RS]; rw [RS_int _ (fun n => by fun_prop), RS_mul]
    --> ⊢ RS (fun n => 2 * p * √(π / p) ^ 3 * ∫ (w : ℝ) in 0..1, (-2 * (p * (1 - w ^ 2))) ^ n * rexp (-(p * (1 - w ^ 2)) * n2 (P - C))) l (P - C) = RS (fK 1 p (n2 (P - C))) l (P - C)
    congr 1; ext n; simp only [fK, one_ne_zero, if_false, if_true]; congr 1
    --> n : ℕ
    --> ⊢ … = (-2 * p) ^ n * rexp (-(p * n2 (P - C))) * ∑ j ∈ range (n + 1), ↑(n.choose j) * (-1) ^ j * boys j (-(p * n2 (P - C)))
    simp only [boys, mul_sum, ← intervalIntegral.integral_const_mul]
    --> ⊢ … = ∑ x ∈ range (n + 1), ∫ (x_1 : ℝ) in 0..1, … * (↑(n.choose x) * (-1) ^ x * (x_1 ^ (2 * x) * rexp (- -(p * n2 (P - C)) * x_1 ^ 2)))
    rw [← intervalIntegral.integral_finsetSum fun _ _ => Continuous.intervalIntegrable (by fun_prop) 0 1]
    --> ⊢ … = ∫ (x : ℝ) in 0..1, ∑ i ∈ range (n + 1), … * (↑(n.choose i) * (-1) ^ i * (x ^ (2 * i) * rexp (- -(p * n2 (P - C)) * x ^ 2)))
    congr 1; ext w
    --> w : ℝ
    --> ⊢ … = ∑ i ∈ range (n + 1), … * (↑(n.choose i) * (-1) ^ i * (w ^ (2 * i) * rexp (- -(p * n2 (P - C)) * w ^ 2)))
    rw [show -(p*(1-w^2))*n2 (P-C) = -(p*n2 (P-C)) + - -(p*n2 (P-C))*w^2 by ring, exp_add,
      show -2*(p*(1-w^2)) = (-2*p)*(-1*w^2+1) by ring, mul_pow, add_pow, mul_sum, sum_mul]
    --> ⊢ ∑ i ∈ range (n + 1), (-2 * p) ^ n * ((-1 * w ^ 2) ^ i * 1 ^ (n - i) * ↑(n.choose i)) * (rexp (-(p * n2 (P - C))) * rexp (- -(p * n2 (P - C)) * w ^ 2)) = …
    refine sum_congr rfl fun j _ => ?_
    --> j : ℕ;  x✝ : j ∈ range (n + 1)
    --> ⊢ (-2 * p) ^ n * ((-1 * w ^ 2) ^ j * 1 ^ (n - j) * ↑(n.choose j)) * … = … * (↑(n.choose j) * (-1) ^ j * (w ^ (2 * j) * rexp (- -(p * n2 (P - C)) * w ^ 2)))
    rw [mul_pow (-1), one_pow, pow_mul]; /-> ⊢ (-2 * p) ^ n * ((-1) ^ j * (w ^ 2) ^ j * 1 * ↑(n.choose j)) * … = … * (↑(n.choose j) * (-1) ^ j * ((w ^ 2) ^ j * rexp (- -(p * n2 (P - C)) * w ^ 2))) -/ ac_rfl
  --> ⊢ ∫ (x : Space), Kf 2 (x - C) * hermiteGauss p l (P - x) = RS (fK 2 p (n2 (P - C))) l (P - C)
  | 2 => exact potG hp (q:=0.004) (by norm_num) ..
  --> ⊢ ∫ (x : Space), Kf 3 (x - C) * hermiteGauss p l (P - x) = RS (fK 3 p (n2 (P - C))) l (P - C)
  | 3 => exact potG hp (q:=0.008) (by norm_num) ..
  | k+4 =>
    --> ⊢ ∫ (x : Space), Kf (k + 4) (x - C) * hermiteGauss p l (P - x) = RS (fK (k + 4) p (n2 (P - C))) l (P - C)
    show ∫ x, uf ‖x-C‖ * _ = RS (fun n => ∑ j ∈ range uN, uC j * fG (uA j^2) p (n2 (P-C)) n) _ _
    --> ⊢ ∫ (x : Space), uf ‖x - C‖ * hermiteGauss p l (P - x) = RS (fun n => ∑ j ∈ range uN, uC j * fG (uA j ^ 2) p (n2 (P - C)) n) l (P - C)
    simp only [uf, sum_mul, mul_assoc]
    --> ⊢ ∫ (x : Space), ∑ x_1 ∈ range uN, uC x_1 * (rexp (-uA x_1 ^ 2 * ‖x - C‖ ^ 2) * hermiteGauss p l (P - x)) = …
    rw [integral_finsetSum _ fun j _ => ((wG (sq_nonneg _) C).mul_rapid (HermiteGaussian.rapid hp)).integrable.const_mul _]
    --> ⊢ ∑ i ∈ range uN, ∫ (a : Space), uC i * (rexp (-uA i ^ 2 * ‖a - C‖ ^ 2) * hermiteGauss p l (P - a)) = …
    simp only [integral_const_mul, potG hp (sq_nonneg _), RS_mul]
    --> ⊢ ∑ x ∈ range uN, RS (fun n => uC x * fG (uA x ^ 2) p (n2 (P - C)) n) l (P - C) = …
    simp only [RS, mul_sum, sum_comm (s := range uN)]
def WW (E : ℕ → ℝ) (L : ℕ) (x : ℝ) (n : ℕ) := ∑ t ∈ range (L+1), E t * qm_gauss_coefficient t n x
lemma ext1 {t L} (h : t ≤ L) (x) (F : ℕ → ℝ) : ∑ i ∈ range (t+1), qm_gauss_coefficient t i x * F i = ∑ i ∈ range (L+1), qm_gauss_coefficient t i x * F i :=
  sum_subset (range_mono (by omega)) fun i _ hi => by
    --> ⊢ qm_gauss_coefficient t i x * F i = 0
    rw [HermiteGaussian.coefficient_eq_zero (by simp at hi; omega), zero_mul]
lemma contract {ι} (A B C : Finset ι) (a b c : ι → ℝ) (d : ι → ℕ) (L M N : ℕ)
    (hA : ∀ t ∈ A, d t ≤ L) (hB : ∀ t ∈ B, d t ≤ M) (hC : ∀ t ∈ C, d t ≤ N) (F X) :
    ∑ t ∈ A, a t * ∑ u ∈ B, b u * ∑ v ∈ C, c v * RS F ![d t,d u,d v] X =
    ∑ i ∈ range (L+1), (∑ t ∈ A, a t * qm_gauss_coefficient (d t) i (X 0)) *
    ∑ j ∈ range (M+1), (∑ t ∈ B, b t * qm_gauss_coefficient (d t) j (X 1)) *
    ∑ k ∈ range (N+1), (∑ t ∈ C, c t * qm_gauss_coefficient (d t) k (X 2)) * F (i+j+k) := by
  simp only [sum_mul]; simp only [mul_sum]
  --> ⊢ ∑ x ∈ A, ∑ x_1 ∈ B, ∑ i ∈ C, a x * (b x_1 * (c i * RS F ![d x, d x_1, d i] X)) = ∑ x ∈ range (L + 1), ∑ x_1 ∈ A, ∑ x_2 ∈ range (M + 1), ∑ x_3 ∈ B, ∑ x_4 ∈ range (N + 1), ∑ i ∈ C, a x_1 * qm_gauss_coefficient (d x_1) x (X.ofLp 0) * (b x_3 * qm_gauss_coefficient (d x_3) x_2 (X.ofLp 1) * (c i * qm_gauss_coefficient (d i) x_4 (X.ofLp 2) * F (x + x_2 + x_4)))
  rw [sum_comm (t := A)]; refine sum_congr rfl fun t ht => ?_
  --> t : ι;  ht : t ∈ A
  --> ⊢ ∑ x ∈ B, ∑ i ∈ C, a t * (b x * (c i * RS F ![d t, d x, d i] X)) = ∑ x ∈ range (L + 1), ∑ x_1 ∈ range (M + 1), ∑ x_2 ∈ B, ∑ x_3 ∈ range (N + 1), ∑ i ∈ C, a t * qm_gauss_coefficient (d t) x (X.ofLp 0) * (b x_2 * qm_gauss_coefficient (d x_2) x_1 (X.ofLp 1) * (c i * qm_gauss_coefficient (d i) x_3 (X.ofLp 2) * F (x + x_1 + x_3)))
  simp only [sum_comm (s := range _) (t := B)]; refine sum_congr rfl fun u hu => ?_
  --> u : ι;  hu : u ∈ B
  --> ⊢ ∑ i ∈ C, a t * (b u * (c i * RS F ![d t, d u, d i] X)) = ∑ x ∈ range (L + 1), ∑ x_1 ∈ range (M + 1), ∑ x_2 ∈ range (N + 1), ∑ i ∈ C, … * (b u * qm_gauss_coefficient (d u) x_1 (X.ofLp 1) * (c i * qm_gauss_coefficient (d i) x_2 (X.ofLp 2) * F (x + x_1 + x_2)))
  simp only [sum_comm (s := range _) (t := C)]; refine sum_congr rfl fun v hv => ?_
  --> v : ι;  hv : v ∈ C
  --> ⊢ a t * (b u * (c v * RS F ![d t, d u, d v] X)) = ∑ x ∈ range (L + 1), ∑ x_1 ∈ range (M + 1), ∑ x_2 ∈ range (N + 1), … * (… * (c v * qm_gauss_coefficient (d v) x_2 (X.ofLp 2) * F (x + x_1 + x_2)))
  simp only [RS, Matrix.cons_val, ext1 (hA t ht), ext1 (hB u hu), ext1 (hC v hv)]
  --> ⊢ a t * (b u * (c v * ∑ i ∈ range (L + 1), qm_gauss_coefficient (d t) i (X.ofLp 0) * ∑ j ∈ range (M + 1), qm_gauss_coefficient (d u) j (X.ofLp 1) * ∑ k ∈ range (N + 1), qm_gauss_coefficient (d v) k (X.ofLp 2) * F (i + j + k))) = …
  simp only [mul_sum]
  --> ⊢ ∑ x ∈ range (L + 1), ∑ x_1 ∈ range (M + 1), ∑ i ∈ range (N + 1), a t * (b u * (c v * (… * (… * (qm_gauss_coefficient (d v) i (X.ofLp 2) * F (x + x_1 + i)))))) = ∑ x ∈ range (L + 1), ∑ x_1 ∈ range (M + 1), ∑ x_2 ∈ range (N + 1), a t * qm_gauss_coefficient (d t) x (X.ofLp 0) * (b u * qm_gauss_coefficient (d u) x_1 (X.ofLp 1) * …)
  exact sum_congr rfl fun i _ => sum_congr rfl fun j _ => sum_congr rfl fun k _ => by ring
lemma six (A B C A' B' C' : Finset ℕ) (a b c a' b' c' : ℕ → ℝ) (R : (Fin 3 → ℕ) → ℝ) :
    ∑ t ∈ A, a t * ∑ u ∈ B, b u * ∑ v ∈ C, c v * ∑ x ∈ A', a' x * ∑ y ∈ B', b' y * ∑ z ∈ C', c' z * ((-1)^(x+y+z) * R (![t,u,v]+![x,y,z])) =
    ∑ t ∈ A ×ˢ A', (a t.1*((-1)^t.2*a' t.2)) * ∑ u ∈ B ×ˢ B', (b u.1*((-1)^u.2*b' u.2)) * ∑ v ∈ C ×ˢ C', (c v.1*((-1)^v.2*c' v.2)) * R ![t.1+t.2,u.1+u.2,v.1+v.2] := by
  simp only [sum_product, mul_sum]
  --> ⊢ ∑ x ∈ A, ∑ x_1 ∈ B, ∑ x_2 ∈ C, ∑ x_3 ∈ A', ∑ x_4 ∈ B', ∑ i ∈ C', a x * (b x_1 * (c x_2 * (a' x_3 * (b' x_4 * (c' i * ((-1) ^ (x_3 + x_4 + i) * R (![x, x_1, x_2] + ![x_3, x_4, i]))))))) = ∑ x ∈ A, ∑ x_1 ∈ A', ∑ x_2 ∈ B, ∑ x_3 ∈ B', ∑ x_4 ∈ C, ∑ x_5 ∈ C', a x * ((-1) ^ x_1 * a' x_1) * (b x_2 * ((-1) ^ x_3 * b' x_3) * (c x_4 * ((-1) ^ x_5 * c' x_5) * R ![x + x_1, x_2 + x_3, x_4 + x_5]))
  refine sum_congr rfl fun _ _ => ?_
  --> x✝¹ : ℕ;  x✝ : x✝¹ ∈ A
  --> ⊢ ∑ x ∈ B, ∑ x_1 ∈ C, ∑ x_2 ∈ A', ∑ x_3 ∈ B', ∑ i ∈ C', a x✝¹ * (b x * (c x_1 * (a' x_2 * (b' x_3 * (c' i * ((-1) ^ (x_2 + x_3 + i) * R (![x✝¹, x, x_1] + ![x_2, x_3, i]))))))) = ∑ x ∈ A', ∑ x_1 ∈ B, ∑ x_2 ∈ B', ∑ x_3 ∈ C, ∑ x_4 ∈ C', a x✝¹ * ((-1) ^ x * a' x) * (b x_1 * ((-1) ^ x_2 * b' x_2) * (c x_3 * ((-1) ^ x_4 * c' x_4) * R ![x✝¹ + x, x_1 + x_2, x_3 + x_4]))
  simp only [sum_comm (t := A')]
  --> ⊢ ∑ y ∈ A', ∑ x ∈ B, ∑ x_1 ∈ C, ∑ x_2 ∈ B', ∑ i ∈ C', a x✝¹ * (b x * (c x_1 * (a' y * (b' x_2 * (c' i * ((-1) ^ (y + x_2 + i) * R (![x✝¹, x, x_1] + ![y, x_2, i]))))))) = …
  refine sum_congr rfl fun _ _ => sum_congr rfl fun _ _ => ?_
  --> x✝⁴ : x✝⁵ ∈ A;  x✝² : x✝³ ∈ A';  x✝ : x✝¹ ∈ B
  --> ⊢ ∑ x ∈ C, ∑ x_1 ∈ B', ∑ i ∈ C', a x✝⁵ * (b x✝¹ * (c x * (a' x✝³ * (b' x_1 * (c' i * ((-1) ^ (x✝³ + x_1 + i) * R (![x✝⁵, x✝¹, x] + ![x✝³, x_1, i]))))))) = ∑ x ∈ B', ∑ x_1 ∈ C, ∑ x_2 ∈ C', a x✝⁵ * ((-1) ^ x✝³ * a' x✝³) * (b x✝¹ * ((-1) ^ x * b' x) * (c x_1 * ((-1) ^ x_2 * c' x_2) * R ![x✝⁵ + x✝³, x✝¹ + x, x_1 + x_2]))
  rw [sum_comm]
  --> ⊢ ∑ y ∈ B', ∑ x ∈ C, ∑ i ∈ C', a x✝⁵ * (b x✝¹ * (c x * (a' x✝³ * (b' y * (c' i * ((-1) ^ (x✝³ + y + i) * R (![x✝⁵, x✝¹, x] + ![x✝³, y, i]))))))) = …
  refine sum_congr rfl fun _ _ => sum_congr rfl fun _ _ => sum_congr rfl fun _ _ => ?_
  --> x✝¹⁰ : x✝¹¹ ∈ A;  x✝⁸ : x✝⁹ ∈ A';  x✝⁶ : x✝⁷ ∈ B;  x✝⁴ : x✝⁵ ∈ B';  x✝² : x✝³ ∈ C;  x✝ : x✝¹ ∈ C'
  --> ⊢ a x✝¹¹ * (b x✝⁷ * (c x✝³ * (a' x✝⁹ * (b' x✝⁵ * (c' x✝¹ * ((-1) ^ (x✝⁹ + x✝⁵ + x✝¹) * R (![x✝¹¹, x✝⁷, x✝³] + ![x✝⁹, x✝⁵, x✝¹]))))))) = a x✝¹¹ * ((-1) ^ x✝⁹ * a' x✝⁹) * (b x✝⁷ * ((-1) ^ x✝⁵ * b' x✝⁵) * (c x✝³ * ((-1) ^ x✝¹ * c' x✝¹) * R ![x✝¹¹ + x✝⁹, x✝⁷ + x✝⁵, x✝³ + x✝¹]))
  simp only [Matrix.cons_add_cons, Matrix.empty_add_empty]; /-> ⊢ a x✝¹¹ * (b x✝⁷ * (c x✝³ * (a' x✝⁹ * (b' x✝⁵ * (c' x✝¹ * ((-1) ^ (x✝⁹ + x✝⁵ + x✝¹) * …)))))) = a x✝¹¹ * ((-1) ^ x✝⁹ * a' x✝⁹) * (b x✝⁷ * ((-1) ^ x✝⁵ * b' x✝⁵) * (c x✝³ * ((-1) ^ x✝¹ * c' x✝¹) * R ![x✝¹¹ + x✝⁹, x✝⁷ + x✝⁵, x✝³ + x✝¹])) -/ ring
def pt (f : ℕ → ℝ) : Space := .toLp 2 fun k => f k
def bf (g i : ℕ) := gto (ex g (sit g i)) (pt (cen g (sit g i))) fun k => lpw g i k
lemma ex0 (g s) : 0 < ex g s := exp_pos _
lemma ex2 {g s t} : 0 < ex g s + ex g t := add_pos (ex0 ..) (ex0 ..)
@[fun_prop] lemma tbf (g i) : Trial (bf g i) := by
  have := ex0 g (sit g i); unfold bf; /-> this : 0 < ex g (sit g i)  ⊢ Trial (gto (ex g (sit g i)) (pt (cen g (sit g i))) fun k => lpw g i ↑k) -/ fun_prop (disch := assumption)
def JJ (k : ℕ) (ρ σ : Space → ℝ) := ∫ x, ∫ y, ρ x * σ y * Kf k (x-y)
def kd (g : ℕ) := if g=0 then 4 else 0
lemma s3 (f : ℕ → ℝ) : ∑ k ∈ range 3, f k = f 0+f 1+f 2 := by simp [sum_range_succ]
lemma eW_eq (g a b k n) : eW g a b k n = ∑ t ∈ range (pL g a k+1) ×ˢ range (pL g b k+1), eE g a k t.1 * eN g b k t.2 * qm_gauss_coefficient (t.1+t.2) n (eP g a k-eP g b k) := by
  simp only [eW, sum_product, mul_sum]
  --> ⊢ (∑ x ∈ range (pL g a k + 1), ∑ i ∈ range (pL g b k + 1), eE g a k x * if x + i < n ∨ 2 * n < x + i then 0 else eN g b k i * qm_gauss_coefficient (x + i) n (eP g a k - eP g b k)) = ∑ x ∈ range (pL g a k + 1), ∑ x_1 ∈ range (pL g b k + 1), eE g a k x * eN g b k x_1 * qm_gauss_coefficient (x + x_1) n (eP g a k - eP g b k)
  refine sum_congr rfl fun _ _ => sum_congr rfl fun _ _ => ?_
  --> x✝² : x✝³ ∈ range (pL g a k + 1);  x✝ : x✝¹ ∈ range (pL g b k + 1)
  --> ⊢ (eE g a k x✝³ * if x✝³ + x✝¹ < n ∨ 2 * n < x✝³ + x✝¹ then 0 else eN g b k x✝¹ * qm_gauss_coefficient (x✝³ + x✝¹) n (eP g a k - eP g b k)) = eE g a k x✝³ * eN g b k x✝¹ * qm_gauss_coefficient (x✝³ + x✝¹) n (eP g a k - eP g b k)
  split_ifs with h
  --> h : x✝³ + x✝¹ < n ∨ 2 * n < x✝³ + x✝¹
  --> ⊢ eE g a k x✝³ * 0 = eE g a k x✝³ * eN g b k x✝¹ * qm_gauss_coefficient (x✝³ + x✝¹) n (eP g a k - eP g b k)
  · simp [HermiteGaussian.coefficient_eq_zero h]
  --> h : ¬(x✝³ + x✝¹ < n ∨ 2 * n < x✝³ + x✝¹)  ⊢ eE g a k x✝³ * (eN g b k x✝¹ * …) = …
  · ring
lemma zer {s : Finset ℕ} {f : ℕ → ℝ} (h : ∑ i ∈ s, |f i| = 0) (g : ℕ → ℝ) : ∑ i ∈ s, f i * g i = 0 :=
  sum_eq_zero fun i hi => by rw [abs_eq_zero.1 ((sum_eq_zero_iff_of_nonneg fun _ _ => abs_nonneg _).1 h i hi), zero_mul]
lemma eR_eq (g a b) : eR g a b = JJ (kd g) (bf g (pI g a) * bf g (pJ g a)) (bf g (pI g b) * bf g (pJ g b)) := by
  have : eR g a b = eQ g a b := by
    unfold eR; split_ifs with h
    --> h : (pL g a 2 + pL g b 2) % 2 = 1 ∧ ∑ n ∈ range (pL g a 2 + pL g b 2 + 1), |eW g a b 2 n| = 0
    --> ⊢ 0 = eQ g a b
    · simp only [eQ, zer h.2, mul_zero, sum_const_zero]
    --> h : ¬((pL g a 2 + pL g b 2) % 2 = 1 ∧ ∑ n ∈ range (pL g a 2 + pL g b 2 + 1), |eW g a b 2 n| = 0)
    --> ⊢ eQ g a b = eQ g a b
    · rfl
  have G (s t u v n) : eG g s t u v n = fE g s t u v n := by unfold eG eF; /-> ⊢ (if t ≤ s ∧ v ≤ u ∧ n ≤ lmx g s + lmx g t + lmx g u + lmx g v then if t ≤ s ∧ v ≤ u ∧ n ≤ lmx g s + lmx g t + lmx g u + lmx g v then fE g s t u v n else 0 else fE g s t u v n) = fE g s t u v n -/ split_ifs <;> rfl
  rw [this]; symm
  --> ⊢ JJ (kd g) (bf g (pI g a) * bf g (pJ g a)) (bf g (pI g b) * bf g (pJ g b)) = eQ g a b
  have w : Weight (Kf (kd g)) := by simpa using wK (kd g) 0
  simp only [JJ, bf, Pi.mul_apply]
  rw [gto_interaction ex2 ex2 w]
  simp only [hermiteGauss_interaction ex2 ex2 w, pot (div_pos (mul_pos ex2 ex2) (add_pos ex2 ex2)), mul_assoc ((-1:ℝ)^_), RS_mul (√_^3), hermiteSum, Matrix.cons_val]
  refine (six _ _ _ _ _ _ _ _ _ _ _ _ (fun l => RS _ l _)).trans ?_
  rw [contract _ _ _ _ _ _ (fun t : ℕ×ℕ => t.1+t.2) (pL g a 0+pL g b 0) (pL g a 1+pL g b 1) (pL g a 2+pL g b 2)]
  · simp only [eQ, G, eW_eq, fE, s3]; rfl
  --> ⊢ ∀ t ∈ range (lpw g (pI g a) ↑0 + lpw g (pJ g a) ↑0 + 1) ×ˢ range (lpw g (pI g b) ↑0 + lpw g (pJ g b) ↑0 + 1), t.1 + t.2 ≤ pL g a 0 + pL g b 0
  all_goals intro t ht; simp [pL] at ht ⊢; omega
lemma JJ_comm (k) {ρ σ} (a : Rapid ρ) (b : Rapid σ) : JJ k ρ σ = JJ k σ ρ := by
  have w : Weight (Kf k) := by simpa using wK k 0
  simp only [JJ, ← mul_comm (Kf _ _)]
  --> ⊢ ∫ (x : Space) (y : Space), Kf k (x - y) * (ρ x * σ y) = ∫ (x : Space) (y : Space), Kf k (x - y) * (σ x * ρ y)
  rw [integral_integral_swap (by exact HermiteGaussian.integrable_pair w a b)]
  --> ⊢ ∫ (y : Space) (x : Space), Kf k (x - y) * (ρ x * σ y) = ∫ (x : Space) (y : Space), Kf k (x - y) * (σ x * ρ y)
  congr 1; ext x; congr 1; ext y; /-> x y : Space  ⊢ Kf k (y - x) * (ρ y * σ x) = Kf k (x - y) * (σ x * ρ y) -/ simp only [Kf, norm_sub_rev x, mul_comm (ρ _)]
lemma rp {f g : Space → ℝ} (a : Trial f) (b : Trial g) : Rapid (f*g) := by show Rapid fun x => f x*g x; fun_prop
def orb (g : ℕ) : ℕ → Space → ℝ := combine (nB g) (bf g) (gsU g)
@[fun_prop] lemma torb (g i) : Trial (orb g i) := by unfold orb combine; /-> ⊢ Trial fun y => ∑ p ∈ range (nB g), gsU g i p * bf g p y -/ fun_prop
lemma orbs (h : Eng.Facts) {g} (hg : g < 8) : Orbitals (nM g) (orb g) := by
  refine orbitals_of_gramSchmidt (fun p _ => tbf g p) (ov0 g) (oC g) (gsW g) ?_ ?_ ?_ fun i hi => (h.1 g hg i hi).1
  --> ⊢ ∀ p < nB g, ∀ q < nB g, ∫ (y : Space), bf g p y * bf g q y = ov0 g p q
  · intro p _ q _; unfold bf ov0; rw [gto_overlap ex2, prod_range]; /-> p : ℕ;  a✝¹ : p < nB g;  q : ℕ;  a✝ : q < nB g  ⊢ ∏ k, qm_overlap (ex g (sit g p)) ((pt (cen g (sit g p))).ofLp k) (lpw g p ↑k) (ex g (sit g q)) ((pt (cen g (sit g q))).ofLp k) (lpw g q ↑k) = ∏ i, qm_overlap (ex g (sit g p)) (cen g (sit g p) ↑i) (lpw g p ↑i) (ex g (sit g q)) (cen g (sit g q) ↑i) (lpw g q ↑i) -/ rfl
  --> ⊢ ∀ j < nM g, ∀ i ≤ j, gsW g i j = ∑ p ∈ range (nB g), oC g j p * ∑ q ∈ range (nB g), ov0 g p q * oC g i q - ∑ k ∈ range i, gsW g k j * gsW g k i / gsW g k k
  · intro j _ i _; rw [gsW]; /-> j : ℕ;  a✝¹ : j < nM g;  i : ℕ;  a✝ : i ≤ j  ⊢ ∑ p ∈ range (nB g), oC g j p * gsS g i p - … = ∑ p ∈ range (nB g), oC g j p * ∑ q ∈ range (nB g), ov0 g p q * oC g i q - ∑ k ∈ range i, gsW g k j * gsW g k i / gsW g k k -/ simp only [gsS]
  --> ⊢ ∀ (i p : ℕ), gsU g i p = (oC g i p - ∑ k ∈ range i, gsW g k i / √(gsW g k k) * gsU g k p) / √(gsW g i i)
  · intro i p; /-> i p : ℕ -/ rw [gsU]
lemma JJ_tr (h : Eng.Facts) {g p} (hg : g < 8) (hp : p < nM g) (k) {f σ} (a : Trial f) (b : Rapid σ) :
    ∑ i ∈ range (oLen g p), gsU g p (oLo g p+i) * JJ k (bf g (oLo g p+i) * f) σ = JJ k (f * orb g p) σ := by
  obtain ⟨-, h1, h2⟩ := h.1 g hg p hp
  --> h1 : oLo g p + oLen g p ≤ nB g
  --> h2 : ∀ p_1 < nB g, oLo g p ≤ p_1 ∧ p_1 < oLo g p + oLen g p ∨ gsU g p p_1 = 0
  have w : Weight (Kf k) := by simpa using wK k 0
  have := interaction_sum_sum w (range (nB g)) (range 1) (gsU g p) (fun _ => 1) (fun i _ => rp (tbf g i) a) (fun _ _ => b)
  --> this : ∫ (x : Space) (y : Space), ((∑ i ∈ range (nB g), gsU g p i * (bf g i * f) x) * ∑ j ∈ range 1, 1 * σ y) * Kf k (x - y) = ∑ i ∈ range (nB g), gsU g p i * ∑ j ∈ range 1, 1 * ∫ (x : Space) (y : Space), (bf g i * f) x * σ y * Kf k (x - y)
  simp only [sum_range_one, one_mul] at this
  --> this : ∫ (x : Space) (y : Space), … * σ y * Kf k (x - y) = ∑ x ∈ range (nB g), gsU g p x * ∫ (x_1 : Space) (y : Space), (bf g x * f) x_1 * σ y * Kf k (x_1 - y)
  have e : f * orb g p = fun x => ∑ i ∈ range (nB g), gsU g p i * (bf g i*f) x := by
    ext x; simp only [orb, combine, Pi.mul_apply, mul_sum]; /-> x : Space  ⊢ ∑ i ∈ range (nB g), f x * (gsU g p i * bf g i x) = ∑ x_1 ∈ range (nB g), gsU g p x_1 * (bf g x_1 x * f x) -/ exact sum_congr rfl fun _ _ => by ring
  rw [e]; refine Eq.trans ?_ this.symm
  --> ⊢ … = ∑ x ∈ range (nB g), gsU g p x * ∫ (x_1 : Space) (y : Space), (bf g x * f) x_1 * σ y * Kf k (x_1 - y)
  rw [← sum_subset (s₁ := Ico (oLo g p) (oLo g p+oLen g p)) (s₂ := range (nB g)), sum_Ico_eq_sum_range, Nat.add_sub_cancel_left]
  --> ⊢ … = ∑ k_1 ∈ range (oLen g p), gsU g p (oLo g p + k_1) * ∫ (x : Space) (y : Space), (bf g (oLo g p + k_1) * f) x * σ y * Kf k (x - y)
  · rfl
  --> ⊢ Ico (oLo g p) (oLo g p + oLen g p) ⊆ range (nB g)
  · intro i; simp; /-> i : ℕ  ⊢ oLo g p ≤ i → i < oLo g p + oLen g p → i < nB g -/ omega
  --> ⊢ ∀ x ∈ range (nB g), x ∉ Ico (oLo g p) (oLo g p + oLen g p) → … = 0
  · intro i hi hn; /-> i : ℕ;  hi : i ∈ range (nB g);  hn : i ∉ Ico (oLo g p) (oLo g p + oLen g p)  ⊢ gsU g p i * ∫ (x : Space) (y : Space), (bf g i * f) x * σ y * Kf k (x - y) = 0 -/ rw [(h2 i (mem_range.1 hi)).resolve_left (by rwa [mem_Ico] at hn), zero_mul]
lemma eV_eq (h : Eng.Facts) {g p q r s} (hg : g < 8) (hp : p < nM g) (hq : q < nM g) (hr : r < nM g) (hs : s < nM g) :
    eV g p q r s = JJ (kd g) (orb g p*orb g q) (orb g r*orb g s) := by
  wlog le : q ≤ p generalizing p q
  --> this : ∀ {p q : ℕ}, p < nM g → q < nM g → q ≤ p → eV g p q r s = JJ (kd g) (orb g p * orb g q) (orb g r * orb g s)
  --> le : ¬q ≤ p
  · rw [mul_comm, ← this hq hp (by omega), eV, eV, max_comm, min_comm]
  --> le : q ≤ p
  have X {i j} (hi : i < nB g) (hj : j < nB g) : bf g (pI g (pX g i j))*bf g (pJ g (pX g i j)) = bf g i*bf g j := by
    rcases h.2.1 g hg i hi j hj with ⟨a,b⟩|⟨a,b⟩ <;> rw [a,b]; /-> a : pI g (pX g i j) = j;  b : pJ g (pX g i j) = i  ⊢ bf g j * bf g i = bf g i * bf g j -/ rw [mul_comm]
  have L {p i} (hp : p < nM g) (hi : i ∈ range (oLen g p)) : oLo g p+i < nB g := by
    have := (h.1 g hg p hp).2.1; simp at hi; /-> this : oLo g p + oLen g p ≤ nB g;  hi : i < oLen g p -/ omega
  have bb {i j} := rp (tbf g i) (tbf g j)
  --> bb : ∀ {i j : ℕ}, Rapid (bf g i * bf g j)
  have oo := rp (torb g p) (torb g q)
  --> oo : Rapid (orb g p * orb g q)
  have T (a b) : eT g (max a b) (min a b) = eR g b a := by
    rw [eT, if_pos min_le_max]
    --> ⊢ eR g (max a b) (min a b) = eR g b a
    rcases le_total a b with l|l
    --> l : a ≤ b
    · simp [l]
    --> l : b ≤ a
    · simp only [max_eq_left l, min_eq_right l, eR_eq]; /-> ⊢ JJ (kd g) (bf g (pI g a) * bf g (pJ g a)) (bf g (pI g b) * bf g (pJ g b)) = JJ (kd g) (bf g (pI g b) * bf g (pJ g b)) (bf g (pI g a) * bf g (pJ g a)) -/ exact JJ_comm _ bb bb
  have A (a) {j} (hj : j < nB g) : eA g a p j = JJ (kd g) (bf g j*orb g p) (bf g (pI g a) * bf g (pJ g a)) := by
    rw [← JJ_tr h hg hp _ (tbf ..) bb]; /-> ⊢ eA g a p j = ∑ i ∈ range (oLen g p), gsU g p (oLo g p + i) * JJ (kd g) (bf g (oLo g p + i) * bf g j) (bf g (pI g a) * bf g (pJ g a)) -/ exact sum_congr rfl fun i hi => by rw [T, eR_eq, X (L hp hi) hj]
  have B (a) : eB g a p q = JJ (kd g) (bf g (pI g a) * bf g (pJ g a)) (orb g p*orb g q) := by
    rw [JJ_comm _ bb oo, ← JJ_tr h hg hq _ (torb ..) bb, eB, if_pos le]; /-> ⊢ ∑ i ∈ range (oLen g q), gsU g q (oLo g q + i) * eA g a p (oLo g q + i) = ∑ i ∈ range (oLen g q), gsU g q (oLo g q + i) * JJ (kd g) (bf g (oLo g q + i) * orb g p) (bf g (pI g a) * bf g (pJ g a)) -/ exact sum_congr rfl fun i hi => by rw [A a (L hq hi)]
  have C {j} (hj : j < nB g) : eC g p q r j = JJ (kd g) (bf g j*orb g r) (orb g p*orb g q) := by
    rw [← JJ_tr h hg hr _ (tbf ..) oo, eC, if_pos le]; /-> ⊢ ∑ i ∈ range (oLen g r), gsU g r (oLo g r + i) * eB g (pX g (oLo g r + i) j) p q = ∑ i ∈ range (oLen g r), gsU g r (oLo g r + i) * JJ (kd g) (bf g (oLo g r + i) * bf g j) (orb g p * orb g q) -/ exact sum_congr rfl fun i hi => by rw [B, X (L hr hi) hj]
  rw [JJ_comm _ oo (rp (torb ..) (torb ..)), ← JJ_tr h hg hs _ (torb ..) oo, eV, max_eq_left le, min_eq_right le, eD, if_pos le]
  --> ⊢ ∑ i ∈ range (oLen g s), gsU g s (oLo g s + i) * eC g p q r (oLo g s + i) = ∑ i ∈ range (oLen g s), gsU g s (oLo g s + i) * JJ (kd g) (bf g (oLo g s + i) * orb g r) (orb g p * orb g q)
  exact sum_congr rfl fun i hi => by rw [C (L hs hi)]

lemma surj {n} {B : ℕ → ℕ → ℝ} {ε : ℝ} (e : 0 < ε) (h : psd n fun i j => B i j - if i=j then ε else 0) (y : ℕ → ℝ) :
    ∃ c : ℕ → ℝ, ∀ j < n, ∑ i ∈ range n, c i * B i j = y j := …  -- left out, as it's proved elsewhere
lemma dil (t) : dilated t nuclei = nucleiOf 3 nZ fun c k => t*nX c k := by
  rw [show nuclei = nucleiOf 3 nZ nX from rfl]
  --> ⊢ dilated t (nucleiOf 3 nZ nX) = nucleiOf 3 nZ fun c k => t * nX c k
  simp only [dilated, nucleiOf, List.map_map]
  --> ⊢ List.map ((fun n => (n.1, t • n.2)) ∘ fun a => (nZ a, !₂[nX a 0, nX a 1, nX a 2])) (List.range 3) = List.map (fun a => (nZ a, !₂[t * nX a 0, t * nX a 1, t * nX a 2])) (List.range 3)
  congr 1; funext a; refine Prod.ext rfl ?_; ext k; /-> a : ℕ;  k : Fin 3  ⊢ (… a).2.ofLp k = ….2.ofLp k -/ fin_cases k <;> rfl
lemma pt_eq (f : ℕ → ℝ) : !₂[f 0,f 1,f 2] = pt f := by ext k; fin_cases k <;> rfl
lemma sumnuc (t) (y : Space) : ((dilated t nuclei).map fun n => n.1/‖y-n.2‖).sum = ∑ c ∈ range 3, nZ c * (1/‖y-pt fun k => t*nX c k‖) := by
  simp only [dil, sum_nucleiOf, ← pt_eq, mul_one_div]
end My
end
end

-- Module One
section
noncomputable section
namespace My
open QM Real Finset Numerics
lemma xE_eq (s t k i j n) : xE s t k i j n = qm_expansion i j n (xH s t) (xU s t k) (xV s t k) := by
  induction' h : i+j using Nat.strong_induction_on with m ih generalizing i j n
  --> m : ℕ
  --> ih : ∀ m_1 < m, ∀ (i j n : ℕ), i + j = m_1 → xE s t k i j n = qm_expansion i j n (xH s t) (xU s t k) (xV s t k)
  --> h : i + j = m
  have z (a b) (l : a+b < i+j) : (if i+j ≤ n then 0 else qm_expansion a b (n+1) (xH s t) (xU s t k) (xV s t k)) = qm_expansion a b (n+1) (xH s t) (xU s t k) (xV s t k) := by
    split_ifs
    --> h✝ : i + j ≤ n  ⊢ 0 = qm_expansion a b (n + 1) (xH s t) (xU s t k) (xV s t k)
    · rw [qm_expansion, if_pos (by omega)]
    --> h✝ : ¬i + j ≤ n
    --> ⊢ qm_expansion a b (n + 1) (xH s t) (xU s t k) (xV s t k) = qm_expansion a b (n + 1) (xH s t) (xU s t k) (xV s t k)
    · rfl
  rw [xE, qm_expansion]
  refine ite_congr rfl (fun _ => rfl) fun _ => ite_congr rfl (fun _ => ?_) fun _ => ite_congr rfl (fun _ => ?_) fun _ => rfl
  --> x✝¹ : ¬i + j < n;  x✝ : i > 0
  --> ⊢ ((if n = 0 then 0 else xH s t * xE s t k (i - 1) j (n - 1)) + xU s t k * xE s t k (i - 1) j n + ↑(n + 1) * if i + j ≤ n then 0 else xE s t k (i - 1) j (n + 1)) = (if n = 0 then 0 else xH s t * qm_expansion (i - 1) j (n - 1) (xH s t) (xU s t k) (xV s t k)) + xU s t k * qm_expansion (i - 1) j n (xH s t) (xU s t k) (xV s t k) + ↑(n + 1) * qm_expansion (i - 1) j (n + 1) (xH s t) (xU s t k) (xV s t k)
  · simp only [fun n => ih _ (by omega) (i-1) j n rfl, z (i-1) j (by omega)]
  --> x✝² : ¬i + j < n;  x✝¹ : ¬i > 0;  x✝ : j > 0
  --> ⊢ ((if n = 0 then 0 else xH s t * xE s t k i (j - 1) (n - 1)) + xV s t k * xE s t k i (j - 1) n + ↑(n + 1) * if i + j ≤ n then 0 else xE s t k i (j - 1) (n + 1)) = (if n = 0 then 0 else xH s t * qm_expansion i (j - 1) (n - 1) (xH s t) (xU s t k) (xV s t k)) + xV s t k * qm_expansion i (j - 1) n (xH s t) (xU s t k) (xV s t k) + ↑(n + 1) * qm_expansion i (j - 1) (n + 1) (xH s t) (xU s t k) (xV s t k)
  · simp only [fun n => ih _ (by omega) i (j-1) n rfl, z i (j-1) (by omega)]
lemma xP (s t k i j n) : xK s t k * xE s t k i j n = qm_product (ex 0 s) (cen 0 s k) i (ex 0 t) (cen 0 t k) j n := by rw [xE_eq]; /-> ⊢ xK s t k * qm_expansion i j n (xH s t) (xU s t k) (xV s t k) = … -/ rfl
def pr (s x y z : ℕ) := gto (ex 0 s) (pt (cen 0 s)) ![x,y,z]
@[fun_prop] lemma tpr (s x y z) : Trial (pr s x y z) := by
  have := ex0 0 s; unfold pr; /-> this : 0 < ex 0 s  ⊢ Trial (gto (ex 0 s) (pt (cen 0 s)) ![x, y, z]) -/ fun_prop (disch := assumption)
lemma to_pr (s l) : gto (ex 0 s) (pt (cen 0 s)) l = pr s (l 0) (l 1) (l 2) := by
  unfold pr; congr 1; ext k; /-> k : Fin 3  ⊢ l k = ![l 0, l 1, l 2] k -/ fin_cases k <;> rfl
lemma bf_pr (i) : pr (sit 0 i) (lpw 0 i 0) (lpw 0 i 1) (lpw 0 i 2) = bf 0 i := by rw [bf, to_pr]; /-> ⊢ pr (sit 0 i) (lpw 0 i 0) (lpw 0 i 1) (lpw 0 i 2) = pr (sit 0 i) (lpw 0 i ↑0) (lpw 0 i ↑1) (lpw 0 i ↑2) -/ rfl
lemma xS_eq (s x y z t u v w) : xS s x y z t u v w = ∫ r, pr t u v w r * pr s x y z r := by
  simp only [mul_comm (pr t u v w _)]
  --> ⊢ xS s x y z t u v w = ∫ (r : Space), pr s x y z r * pr t u v w r
  simp only [pr, gto_overlap ex2, Fin.prod_univ_three, xS, xO, xP]; rfl
def Vc (c e : ℕ) (r : Space) := Kf ((if c=3 then 2 else 0)+e) (r - pt fun k => 0.83*nX c k)
lemma xI_eq (c e s x y z j) : xI c e s x y z j = ∫ r, (Vc c e r * bf 0 j r) * pr s x y z r := by
  have : xI c e s x y z j = xQ c e s x y z j := by
    unfold xI; split_ifs with h
    --> h : (z + lpw 0 j 2) % 2 = 1 ∧ ∑ w ∈ range (z + lpw 0 j 2 + 1), |xM c s (sit 0 j) 2 z (lpw 0 j 2) w| = 0
    --> ⊢ 0 = xQ c e s x y z j
    · simp only [xQ, zer h.2, mul_zero, sum_const_zero]
    --> h : ¬((z + lpw 0 j 2) % 2 = 1 ∧ ∑ w ∈ range (z + lpw 0 j 2 + 1), |xM c s (sit 0 j) 2 z (lpw 0 j 2) w| = 0)
    --> ⊢ xQ c e s x y z j = xQ c e s x y z j
    · rfl
  have J (s t n) : xJ c e s t n = xF c e s t n := by unfold xJ xG; /-> ⊢ (if n + 2 * e ≤ lmx 0 s + lmx 0 t + 2 then if n + 2 * e ≤ lmx 0 s + lmx 0 t + 2 then xF c e s t n else 0 else xF c e s t n) = xF c e s t n -/ split_ifs <;> rfl
  have M (s t k i j n) : xM c s t k i j n = xW c s t k i j n := by
    unfold xM; split_ifs with h
    --> h : wS (wX s i) = s ∧ wI (wX s i) = i ∧ wS (wX t j) = t ∧ wI (wX t j) = j ∧ n ≤ i + j
    --> ⊢ xT c (wX s i) (wX t j) k n = xW c s t k i j n
    · simp only [xT, h, if_true]
    --> h : ¬(wS (wX s i) = s ∧ wI (wX s i) = i ∧ wS (wX t j) = t ∧ wI (wX t j) = j ∧ n ≤ i + j)
    --> ⊢ xW c s t k i j n = xW c s t k i j n
    · rfl
  rw [this]; symm
  --> ⊢ ∫ (r : Space), Vc c e r * bf 0 j r * pr s x y z r = xQ c e s x y z j
  simp only [mul_assoc, mul_comm (bf 0 j _)]
  --> ⊢ ∫ (r : Space), Vc c e r * (pr s x y z r * bf 0 j r) = xQ c e s x y z j
  simp only [Vc, bf, pr]
  --> ⊢ ∫ (r : Space), Kf ((if c = 3 then 2 else 0) + e) (r - pt fun k => 0.83 * nX c k) * (gto (ex 0 s) (pt (cen 0 s)) ![x, y, z] r * gto (ex 0 (sit 0 j)) (pt (cen 0 (sit 0 j))) (fun k => lpw 0 j ↑k) r) = xQ c e s x y z j
  rw [gto_potential ex2 (wK _ _)]
  --> ⊢ (hermiteSum (ex 0 s) (pt (cen 0 s)) ![x, y, z] (ex 0 (sit 0 j)) (pt (cen 0 (sit 0 j))) (fun k => lpw 0 j ↑k) fun t => ∫ (x : Space), Kf ((if c = 3 then 2 else 0) + e) (x - pt fun k => 0.83 * nX c k) * hermiteGauss (ex 0 s + ex 0 (sit 0 j)) t (productCentre (ex 0 s) (pt (cen 0 s)) (ex 0 (sit 0 j)) (pt (cen 0 (sit 0 j))) - x)) = xQ c e s x y z j
  simp only [pot ex2, hermiteSum]
  refine (contract _ _ _ _ _ _ (fun t => t) _ _ _ (fun _ => mem_range_succ_iff.1) (fun _ => mem_range_succ_iff.1) (fun _ => mem_range_succ_iff.1) _ _).trans ?_
  simp only [xQ, J, M, xW, xP, xF, s3]; rfl
def LL (i : ℕ) (f : ℕ → ℕ → ℕ → ℝ) : ℝ :=
  let x := lpw 0 i 0; let y := lpw 0 i 1; let z := lpw 0 i 2; let a := ex 0 (sit 0 i)
  (x*((x:ℝ)-1)*f (x-2) y z+4*a^2*f (x+2) y z)+(y*((y:ℝ)-1)*f x (y-2) z+4*a^2*f x (y+2) z)+(z*((z:ℝ)-1)*f x y (z-2)+4*a^2*f x y (z+2))-2*a*(2*((x:ℝ)+y+z)+3)*f x y z
lemma ifl (n : ℕ) (x : ℝ) : (if n<2 then 0 else n*((n:ℝ)-1)*x) = n*((n:ℝ)-1)*x := by
  split_ifs with h
  --> h : n < 2  ⊢ 0 = ↑n * (↑n - 1) * x
  · interval_cases n <;> simp
  --> h : ¬n < 2  ⊢ ↑n * (↑n - 1) * x = ↑n * (↑n - 1) * x
  · rfl
def lb (i : ℕ) (r : Space) := LL i fun x y z => pr (sit 0 i) x y z r
@[fun_prop] lemma tlb (i) : Trial (lb i) := by unfold lb LL; dsimp only; fun_prop
lemma lap_bf (i) : lap (bf 0 i) = lb i := by
  rw [bf, lap_gto]; ext r; simp [to_pr, Fin.sum_univ_three, lb, LL, -sum_sub_distrib]; /-> r : Space  ⊢ (long) -/ ring
lemma LL_int (i) {w : Space → ℝ} (h : Weight w) : LL i (fun x y z => ∫ r, w r * pr (sit 0 i) x y z r) = ∫ r, w r * lb i r := by
  simp only [LL, ← integral_const_mul]
  simp (disch := fun_prop) only [← integral_add, ← integral_sub]
  congr 1; ext r; simp only [lb, LL]; ring
@[fun_prop] lemma wV (c) : Weight₂ (Vc c 0) := by
  unfold Vc; split_ifs
  --> h✝ : c = 3  ⊢ Weight₂ fun r => Kf (2 + 0) (r - pt fun k => 0.83 * nX c k)
  · show Weight₂ fun r : Space => exp (-0.004*‖r-_‖^2); /-> ⊢ Weight₂ fun r => rexp (-4e-3 * ‖r - pt fun k => 0.83 * nX c k‖ ^ 2) -/ fun_prop (disch := positivity)
  --> h✝ : ¬c = 3  ⊢ Weight₂ fun r => Kf (0 + 0) (r - pt fun k => 0.83 * nX c k)
  · show Weight₂ fun r : Space => 1/‖r-_‖; /-> ⊢ Weight₂ fun r => 1 / ‖r - pt fun k => 0.83 * nX c k‖ -/ fun_prop
lemma Vsq (c r) : Vc c 1 r = Vc c 0 r*Vc c 0 r := by
  unfold Vc; split_ifs
  --> h✝ : c = 3
  --> ⊢ Kf (2 + 1) (r - pt fun k => 0.83 * nX c k) = Kf (2 + 0) (r - pt fun k => 0.83 * nX c k) * Kf (2 + 0) (r - pt fun k => 0.83 * nX c k)
  · simp [Kf, ← exp_add]; /-> ⊢ -(8e-3 * ‖r - pt fun k => 0.83 * nX c k‖ ^ 2) = -(4e-3 * ‖r - pt fun k => 0.83 * nX c k‖ ^ 2) + -(4e-3 * ‖r - pt fun k => 0.83 * nX c k‖ ^ 2) -/ ring
  --> h✝ : ¬c = 3
  --> ⊢ Kf (0 + 1) (r - pt fun k => 0.83 * nX c k) = Kf (0 + 0) (r - pt fun k => 0.83 * nX c k) * Kf (0 + 0) (r - pt fun k => 0.83 * nX c k)
  · rfl
lemma xL_eq (i t u v w) : xL i t u v w = ∫ r, lb i r * pr t u v w r := by
  simp only [xL, ifl, xS_eq, mul_comm (lb _ _)]; exact LL_int i (by fun_prop)
lemma mS_eq (i j) : mS i j = ∫ r, bf 0 j r*bf 0 i r := by simp only [mS, xS_eq, bf_pr]
lemma mLL_eq (i j) : mLL i j = ∫ r, lb j r*lb i r := by simp only [mLL, ifl, xL_eq]; exact LL_int i (by fun_prop)
lemma mLV_eq (c i j) : mLV c i j = ∫ r, (Vc c 0 r*bf 0 j r)*lb i r := by simp only [mLV, ifl, xI_eq]; exact LL_int i (by fun_prop)
def ch (c i : ℕ) (r : Space) := -cA c/2*lb i r+(cZ c*Vc c 0 r+cR c)*bf 0 i r
@[fun_prop] lemma dch (c i) : Decays₂ (ch c i) := by unfold ch; /-> ⊢ Decays₂ fun r => -cA c / 2 * lb i r + (cZ c * Vc c 0 r + cR c) * bf 0 i r -/ fun_prop
lemma mA_eq (c i j) : mA c i j = ∫ r, ch c i r*bf 0 j r := by
  simp only [mA, mL, mV, mS_eq, xL_eq, xI_eq, bf_pr, ← integral_const_mul]
  --> ⊢ ((∫ (a : Space), -cA c / 2 * (lb i a * bf 0 j a)) + ∫ (a : Space), cZ c * (Vc c 0 a * bf 0 j a * bf 0 i a)) + ∫ (a : Space), cR c * (bf 0 j a * bf 0 i a) = ∫ (r : Space), ch c i r * bf 0 j r
  simp (disch := fun_prop) only [← integral_add]
  --> ⊢ ∫ (a : Space), -cA c / 2 * (lb i a * bf 0 j a) + … + cR c * (bf 0 j a * bf 0 i a) = ∫ (r : Space), ch c i r * bf 0 j r
  congr 1; ext r; unfold ch; /-> r : Space  ⊢ -cA c / 2 * (lb i r * bf 0 j r) + cZ c * (Vc c 0 r * bf 0 j r * bf 0 i r) + cR c * (bf 0 j r * bf 0 i r) = (-cA c / 2 * lb i r + (cZ c * Vc c 0 r + cR c) * bf 0 i r) * bf 0 j r -/ ring
lemma mB_eq (c i j) : mB c i j = ∫ r, ch c i r*ch c j r := by
  simp only [mB, mL, mV, mS_eq, xL_eq, xI_eq, bf_pr, mLL_eq, mLV_eq, Vsq]
  simp (disch := fun_prop) only [← integral_add, ← integral_sub, ← integral_const_mul]
  --> ⊢ ∫ (a : Space), cA c ^ 2 / 4 * (lb j a * lb i a) - cA c / 2 * (cZ c * (Vc c 0 a * bf 0 j a * lb i a + Vc c 0 a * bf 0 i a * lb j a) + cR c * (lb i a * bf 0 j a + lb j a * bf 0 i a)) + cZ c ^ 2 * (Vc c 0 a * Vc c 0 a * bf 0 j a * bf 0 i a) + 2 * cZ c * cR c * (Vc c 0 a * bf 0 j a * bf 0 i a) + cR c ^ 2 * (bf 0 j a * bf 0 i a) = ∫ (r : Space), ch c i r * ch c j r
  congr 1; ext r; unfold ch; ring
def QQ (c : ℕ) (f g : Space → ℝ) := cA c * form₁ (fun _ => 0) f g + ∫ r, (cZ c*Vc c 0 r+cR c)*(f r*g r)
lemma QQ_bf (c i) {f} (h : Trial f) : QQ c (bf 0 i) f = ∫ r, ch c i r*f r := by
  rw [QQ, green₁ (h := fun r => -lb i r/2) [] (by fun_prop) (tbf ..) h (by fun_prop) (fun _ _ => ContDiff.contDiffAt (by unfold bf; fun_prop)) (by simp [lap_bf])]
  --> ⊢ (cA c * ∫ (x : Space), -lb i x / 2 * f x) + ∫ (r : Space), (cZ c * Vc c 0 r + cR c) * (bf 0 i r * f r) = ∫ (r : Space), ch c i r * f r
  simp (disch := fun_prop) only [← integral_add, ← integral_const_mul]
  --> ⊢ ∫ (a : Space), cA c * (-lb i a / 2 * f a) + (cZ c * Vc c 0 a + cR c) * (bf 0 i a * f a) = ∫ (r : Space), ch c i r * f r
  congr 1; ext r; unfold ch; /-> r : Space  ⊢ cA c * (-lb i r / 2 * f r) + (cZ c * Vc c 0 r + cR c) * (bf 0 i r * f r) = (-cA c / 2 * lb i r + (cZ c * Vc c 0 r + cR c) * bf 0 i r) * f r -/ ring
end My
end
end

-- Module Pie
def Pie.Facts : Prop :=
  ((∀ «c» : ℕ, «c» < (5 : ℕ) → ((0 : ℝ) < (Numerics.«tD» «c»))) ∧ ((91 : ℕ) ≤ (Numerics.«tN»))) ∧
  (∀ «c» : ℕ, «c» < (4 : ℕ) → (Numerics.psd (Numerics.«tN») fun «a» «b» : ℕ => ((if («a» = «b») then (if («a» < (Numerics.«cN» «c»)) then (-(1 : ℝ)) else (1 : ℝ)) else (0 : ℝ)) … (the rest restates the numerics in Lean)
section
noncomputable section
namespace My
open QM Real Finset Numerics
lemma QQ_form (c) : IsForm Trial (QQ c) :=
  ((isL2Form_form₁ (by fun_prop)).toIsForm.mul _).add (isForm_potential (by fun_prop))
lemma hyd {Z : ℝ} (hZ : 0<Z) (C : Space) (n k) (h : (hydrogenShells n).card ≤ k) : FewBelow Trial (form₁ fun x => -Z/‖x-C‖) (bohrLevel Z n) k := …  -- left out, as it's proved elsewhere
lemma f1 {v f} (w : Weight v) (h : Trial f) : form₁ v f f = form₁ (fun _ => 0) f f + ∫ r, v r*f r^2 := by
  rw [form₁_self w h, form₁_self (by fun_prop) h]; /-> ⊢ (∫ (x : Space), gradSq f x) / 2 + ∫ (x : Space), v x * f x ^ 2 = ((∫ (x : Space), gradSq f x) / 2 + ∫ (x : Space), 0 * f x ^ 2) + ∫ (r : Space), v r * f r ^ 2 -/ simp
lemma QQ_self (c) {f} (h : Trial f) : QQ c f f = cA c*form₁ (fun _ => 0) f f+ (cZ c*(∫ r, Vc c 0 r*f r^2)+cR c*∫ r, f r^2) := by
  simp (disch := fun_prop) only [QQ, ← integral_const_mul, ← integral_add]
  --> ⊢ cA c * form₁ (fun x => 0) f f + ∫ (r : Space), (cZ c * Vc c 0 r + cR c) * (f r * f r) = cA c * form₁ (fun x => 0) f f + ∫ (a : Space), cZ c * (Vc c 0 a * f a ^ 2) + cR c * f a ^ 2
  congr 2; ext r; /-> r : Space  ⊢ (cZ c * Vc c 0 r + cR c) * (f r * f r) = cZ c * (Vc c 0 r * f r ^ 2) + cR c * f r ^ 2 -/ ring
lemma QQ_ix (c) (hc : c<4) : IndexLE Trial (fun f => QQ c f f) (cN c) := by
  have p (f : Space → ℝ) : 0 ≤ ∫ r, f r^2 := by positivity
  have H (n) (h3 : c≠3) (a : 0<cA c) (z : 0 < nZ c) (hn : (hydrogenShells n).card ≤ cN c) (r : 0 ≤ cR c+cA c*bohrLevel (nZ c/cA c) n) : IndexLE Trial (fun f => QQ c f f) (cN c) := by
    refine IndexLE.mono (hyd (div_pos z a) (pt fun k => 0.83*nX c k) n _ hn) fun f hf => ⟨hf, fun h => ?_⟩
    --> f : Space → ℝ;  hf : Trial f
    --> h : 0 ≤ form₁ (fun x => -(nZ c / cA c) / ‖x - pt fun k => 0.83 * nX c k‖) f f - bohrLevel (nZ c / cA c) n * ∫ (x : Space), f x ^ 2
    --> ⊢ 0 ≤ QQ c f f
    rw [f1 (by fun_prop) hf] at h
    --> h : 0 ≤ (form₁ (fun x => 0) f f + ∫ (r : Space), -(nZ c / cA c) / ‖r - pt fun k => 0.83 * nX c k‖ * f r ^ 2) - …
    rw [QQ_self c hf]
    --> ⊢ 0 ≤ cA c * form₁ (fun x => 0) f f + ((cZ c * ∫ (r : Space), Vc c 0 r * f r ^ 2) + cR c * ∫ (r : Space), f r ^ 2)
    have : cZ c*(∫ r, Vc c 0 r*f r^2) = cA c*∫ r, -(nZ c/cA c)/‖r-pt fun k => 0.83*nX c k‖*f r^2 := by
      simp only [← integral_const_mul]; congr 1; ext r; simp [Vc,Kf,cZ,h3]; /-> r : Space  ⊢ -(nZ c * (‖r - pt fun k => 0.83 * nX c k‖⁻¹ * f r ^ 2)) = cA c * (… * f r ^ 2) -/ field_simp
    nlinarith [mul_nonneg a.le h, mul_nonneg r (p f)]
  interval_cases c
  --> hc : 0 < 4
  --> H : ∀ (n : ℕ), 0 ≠ 3 → 0 < cA 0 → 0 < nZ 0 → #(hydrogenShells n) ≤ cN 0 → 0 ≤ cR 0 + cA 0 * bohrLevel (nZ 0 / cA 0) n → IndexLE Trial (fun f => QQ 0 f f) (cN 0)
  --> ⊢ IndexLE Trial (fun f => QQ 0 f f) (cN 0)
  · apply H 6 <;> first | decide +kernel | norm_num [cA,nZ,cR,bohrLevel]
  --> hc : 1 < 4
  --> H : ∀ (n : ℕ), 1 ≠ 3 → 0 < cA 1 → 0 < nZ 1 → #(hydrogenShells n) ≤ cN 1 → 0 ≤ cR 1 + cA 1 * bohrLevel (nZ 1 / cA 1) n → IndexLE Trial (fun f => QQ 1 f f) (cN 1)
  --> ⊢ IndexLE Trial (fun f => QQ 1 f f) (cN 1)
  · apply H 5 <;> first | decide +kernel | norm_num [cA,nZ,cR,bohrLevel]
  --> hc : 2 < 4
  --> H : ∀ (n : ℕ), 2 ≠ 3 → 0 < cA 2 → 0 < nZ 2 → #(hydrogenShells n) ≤ cN 2 → 0 ≤ cR 2 + cA 2 * bohrLevel (nZ 2 / cA 2) n → IndexLE Trial (fun f => QQ 2 f f) (cN 2)
  --> ⊢ IndexLE Trial (fun f => QQ 2 f f) (cN 2)
  · apply H 6 <;> first | decide +kernel | norm_num [cA,nZ,cR,bohrLevel]
  --> hc : 3 < 4
  --> H : ∀ (n : ℕ), 3 ≠ 3 → 0 < cA 3 → 0 < nZ 3 → #(hydrogenShells n) ≤ cN 3 → 0 ≤ cR 3 + cA 3 * bohrLevel (nZ 3 / cA 3) n → IndexLE Trial (fun f => QQ 3 f f) (cN 3)
  --> ⊢ IndexLE Trial (fun f => QQ 3 f f) (cN 3)
  · refine indexLE_zero.2 fun f hf => ?_
    --> f : Space → ℝ;  hf : Trial f  ⊢ 0 ≤ QQ 3 f f
    rw [QQ_self _ hf]; simp [cA,cZ,cR,Vc,Kf]; /-> ⊢ 0 ≤ 0.708 * ∫ (r : Space), rexp (-(4e-3 * ‖r - pt fun k => 0.83 * nX 3 k‖ ^ 2)) * f r ^ 2 -/ positivity
def lc (n : ℕ) (c : ℕ → ℝ) (b : ℕ → Space → ℝ) (r : Space) := ∑ i ∈ range n, c i*b i r
lemma tlc {n c b} (h : ∀ i, Trial (b i)) : Trial (lc n c b) := by unfold lc; fun_prop
lemma dlc {n c b} (h : ∀ i, Decays₂ (b i)) : Decays₂ (lc n c b) := by unfold lc; fun_prop
lemma td {f : Space → ℝ} (h : Trial f) : Decays₂ f := by fun_prop
def ip (f g : Space → ℝ) := ∫ r, f r*g r
lemma ipc (f g) : ip f g = ip g f := by simp only [ip, mul_comm]
lemma ipl {n c b f} (h : ∀ i, Decays₂ (b i)) (hf : Decays₂ f) : ip (lc n c b) f = ∑ i ∈ range n, c i*ip (b i) f := by
  simp only [ip, lc, sum_mul, mul_assoc]
  --> ⊢ ∫ (r : Space), ∑ x ∈ range n, c x * (b x r * f r) = ∑ i ∈ range n, c i * ∫ (r : Space), b i r * f r
  rw [integral_finsetSum _ fun i _ => by have := h i; fun_prop]; /-> ⊢ ∑ i ∈ range n, ∫ (a : Space), c i * (b i a * f a) = ∑ i ∈ range n, c i * ∫ (r : Space), b i r * f r -/ simp only [integral_const_mul]
lemma ipr {n c b f} (h : ∀ i, Decays₂ (b i)) (hf : Decays₂ f) : ip f (lc n c b) = ∑ i ∈ range n, ip f (b i)*c i := by
  simp only [ipc f, ipl h hf, mul_comm]
lemma ipq {n c b d} (h : ∀ i, Decays₂ (b i)) (k : ∀ i, Decays₂ (d i)) : quad n (fun i j => ip (b i) (d j)) c = ip (lc n c b) (lc n c d) := by
  simp only [ipl h (dlc k), ipr k (h _), quad, mul_sum, mul_assoc]
lemma Ql {Q n c b f} (q : IsForm Trial Q) (h : ∀ i, Trial (b i)) (hf : Trial f) : Q (lc n c b) f = ∑ i ∈ range n, c i*Q (b i) f := by
  induction n with
  | zero =>
    --> ⊢ Q (lc 0 c b) f = ∑ i ∈ range 0, c i * Q (b i) f
    have := q.linear f hf 1 0 0 q.zero q.zero
    --> this : Q f (1 • 0 + 0) = 1 * Q f 0 + Q f 0
    simp at this; /-> this : Q f 0 = 0 -/ exact (q.symm _ _ q.zero hf).trans this
  | succ n ih =>
    --> ih : Q (lc n c b) f = ∑ i ∈ range n, c i * Q (b i) f
    --> ⊢ Q (lc (n + 1) c b) f = ∑ i ∈ range (n + 1), c i * Q (b i) f
    rw [q.symm _ _ (tlc h) hf, show lc (n+1) c b = c n • b n + lc n c b by ext r; /-> r : Space  ⊢ lc (n + 1) c b r = (c n • b n + lc n c b) r -/ simp [lc, sum_range_succ, add_comm],
      q.linear f hf _ _ _ (h n) (tlc h), q.symm f _ hf (tlc h), q.symm f _ hf (h n), ih, sum_range_succ, add_comm]
lemma leh {Q n m} {u χ g : ℕ → Space → ℝ} {δ : ℝ} (q : IsForm Trial Q) (ix : IndexLE Trial (fun f => Q f f) n) (nm : n ≤ m) (d : 0<δ)
    (hu : ∀ i, Trial (u i)) (hχ : ∀ i, Decays₂ (χ i)) (hg : ∀ i, Decays₂ (g i)) (s : ∀ i f, Trial f → Q (u i) f = ip (χ i) f)
    (P : psd m fun a b => (if a=b then (if a<n then -1 else 1) else 0) - (ip (χ a) (u b) + δ⁻¹*(ip (χ a) (χ b)+ip (g a) (g b)-2*ip (χ a) (g b))))
    {f} (hf : Trial f) : ∑ a ∈ range m, (if a<n then -1 else 1)*ip (g a) f^2 ≤ Q f f+δ*ip f f := by
  have key (l : ℝ) (c) : Q (l • f+lc m c u) (l • f+lc m c u) ≤ l^2*(Q f f+δ*ip f f)+∑ a ∈ range m, (2*l*(c a*ip (g a) f)+(if a<n then -1 else 1)*c a^2) := by
    have U : Trial (lc m c u) := tlc hu
    have X : Decays₂ (lc m c χ) := dlc hχ
    have G : Decays₂ (lc m c g) := dlc hg
    have S {f} (h : Trial f) : Q (lc m c u) f = ip (lc m c χ) f := by simp only [Ql q hu h, ipl hχ (td h), s _ _ h]
    have p := quad_le P c
    --> p : quad m (fun i j => ip (χ i) (u j) + δ⁻¹ * (ip (χ i) (χ j) + ip (g i) (g j) - 2 * ip (χ i) (g j))) c ≤ quad m (fun i j => if i = j then if i < n then -1 else 1 else 0) c
    simp only [quad_add, quad_sub, quad_mul, quad_diagonal, ipq hχ hχ, ipq hg hg, ipq hχ hg, ipq hχ fun i => td (hu i)] at p
    --> p : ip (lc m c χ) (lc m c u) + δ⁻¹ * (ip (lc m c χ) (lc m c χ) + ip (lc m c g) (lc m c g) - 2 * ip (lc m c χ) (lc m c g)) ≤ ∑ i ∈ range m, (if i < n then -1 else 1) * c i ^ 2
    have T := q.closed l _ _ hf U
    --> T : Trial (l • f + lc m c u)
    rw [q.linear _ T l _ _ hf U, q.symm _ _ T hf, q.symm _ _ T U, q.linear _ hf l _ _ hf U, q.linear _ U l _ _ hf U, q.symm _ _ hf U, S hf, S U, sum_add_distrib, ← mul_sum, ← ipl hg (td hf)]
    --> ⊢ l * (l * Q f f + ip (lc m c χ) f) + (l * ip (lc m c χ) f + ip (lc m c χ) (lc m c u)) ≤ l ^ 2 * (Q f f + δ * ip f f) + (2 * l * ip (lc m c g) f + ∑ x ∈ range m, (if x < n then -1 else 1) * c x ^ 2)
    generalize lc m c χ = x at *
    --> x : Space → ℝ;  X : Decays₂ x;  S : ∀ {f : Space → ℝ}, Trial f → Q (lc m c u) f = ip x f
    --> p : ip x (lc m c u) + δ⁻¹ * (ip x x + ip (lc m c g) (lc m c g) - 2 * ip x (lc m c g)) ≤ …
    --> ⊢ l * (l * Q f f + ip x f) + (l * ip x f + ip x (lc m c u)) ≤ …
    generalize lc m c g = y at *
    --> y : Space → ℝ;  G : Decays₂ y
    --> p : ip x (lc m c u) + δ⁻¹ * (ip x x + ip y y - 2 * ip x y) ≤ ∑ i ∈ range m, (if i < n then -1 else 1) * c i ^ 2
    --> ⊢ … ≤ l ^ 2 * (Q f f + δ * ip f f) + (2 * l * ip y f + …)
    have : 0 ≤ δ⁻¹*(ip x x+ip y y-2*ip x y)+l^2*δ*ip f f+2*l*ip y f-2*l*ip x f := by
      simp (disch := fun_prop) only [ip, ← integral_const_mul, ← integral_add, ← integral_sub]
      --> ⊢ 0 ≤ ∫ (a : Space), δ⁻¹ * (x a * x a + y a * y a - 2 * (x a * y a)) + l ^ 2 * δ * (f a * f a) + 2 * l * (y a * f a) - 2 * l * (x a * f a)
      refine integral_nonneg fun r => le_of_le_of_eq (b := δ⁻¹*(y r-x r+l*δ*f r)^2) (by simp only [Pi.zero_apply]; positivity) ?_
      --> r : Space
      --> ⊢ δ⁻¹ * (y r - x r + l * δ * f r) ^ 2 = δ⁻¹ * (x r * x r + y r * y r - 2 * (x r * y r)) + l ^ 2 * δ * (f r * f r) + 2 * l * (y r * f r) - 2 * l * (x r * f r)
      field_simp; /-> ⊢ (y r - x r + δ * l * f r) ^ 2 = x r ^ 2 + y r ^ 2 - y r * x r * 2 + δ ^ 2 * l ^ 2 * f r ^ 2 + δ * y r * l * f r * 2 - δ * x r * l * f r * 2 -/ ring
    linarith
  obtain ⟨ℓ,hℓ⟩ := ix
  --> ℓ : (Space → ℝ) →ₗ[ℝ] Fin n → ℝ;  hℓ : ∀ (f : Space → ℝ), Trial f → ℓ f = 0 → 0 ≤ (fun f => Q f f) f
  let c0 (a) : ℝ := -(if a<n then -1 else 1)*ip (g a) f
  let v (a) := if a<n then u a else f+lc m c0 u
  obtain ⟨z,hz,i,hi⟩ := Fintype.not_linearIndependent_iff.1 (show ¬LinearIndependent ℝ fun a : Fin (n+1) => ℓ (v a) from fun h => by simpa using h.fintype_card_le_finrank)
  --> z : Fin (n + 1) → ℝ;  hz : ∑ i, z i • ℓ (v ↑i) = 0;  i : Fin (n + 1);  hi : z i ≠ 0
  let x (a) : ℝ := if h : a<n then z ⟨a, by omega⟩ else 0
  let l := z (Fin.last n)
  have e : l • f+lc m (fun a => l*c0 a+x a) u = ∑ a, z a • v a := by
    ext r
    --> r : Space  ⊢ (l • f + lc m (fun a => l * c0 a + x a) u) r = (∑ a, z a • v ↑a) r
    have : ∑ a ∈ range m, x a*u a r = ∑ a : Fin n, z a.castSucc*u a r := by
      rw [← sum_subset (range_mono nm) (fun a _ h => by rw [mem_range] at h; simp [x,h]), sum_range]; simp [x]; /-> ⊢ ∑ x, z ⟨↑x, ⋯⟩ * u (↑x) r = ∑ a, z a.castSucc * u (↑a) r -/ rfl
    simp [Fin.sum_univ_castSucc, v, lc, add_mul, sum_add_distrib, this, mul_assoc, ← mul_sum, l]; /-> ⊢ z (Fin.last n) * f r + (z (Fin.last n) * ∑ i ∈ range m, c0 i * u i r + ∑ a, z a.castSucc * u (↑a) r) = ∑ a, z a.castSucc * u (↑a) r + (z (Fin.last n) * f r + z (Fin.last n) * ∑ i ∈ range m, c0 i * u i r) -/ ring
  have h := (hℓ _ (q.closed l _ _ hf (tlc hu)) (by rw [e]; simpa using hz)).trans (key l fun a => l*c0 a+x a)
  --> h : 0 ≤ l ^ 2 * (Q f f + δ * ip f f) + ∑ a ∈ range m, (2 * l * ((l * c0 a + x a) * ip (g a) f) + (if a < n then -1 else 1) * (l * c0 a + x a) ^ 2)
  rw [sum_congr rfl (g := fun a => -l^2*((if a<n then -1 else 1)*ip (g a) f^2)-x a^2) (fun a _ => by simp only [c0,x]; split_ifs <;> ring), sum_sub_distrib, ← mul_sum] at h
  --> h : 0 ≤ l ^ 2 * (Q f f + δ * ip f f) + (-l ^ 2 * ∑ i ∈ range m, (if i < n then -1 else 1) * ip (g i) f ^ 2 - ∑ x_1 ∈ range m, x x_1 ^ 2)
  have nn : 0 ≤ ∑ a ∈ range m, x a^2 := by positivity
  have : l ≠ 0 := by
    intro l0
    --> l0 : l = 0  ⊢ False
    have lt : (i:ℕ)<n := Fin.val_lt_last fun e => hi (e ▸ l0)
    have a := single_le_sum (f := fun a => x a^2) (fun _ _ => sq_nonneg _) (mem_range.2 (lt.trans_le nm))
    --> a : x ↑i ^ 2 ≤ ∑ x_1 ∈ range m, x x_1 ^ 2
    have : x i ≠ 0 := by simpa [x,lt] using hi
    have : 0 < x i^2 := by positivity
    rw [l0] at h; /-> h : 0 ≤ 0 ^ 2 * (Q f f + δ * ip f f) + (-0 ^ 2 * … - ∑ x_1 ∈ range m, x x_1 ^ 2) -/ linarith
  exact le_of_mul_le_mul_left (a := l^2) (by linarith) (by positivity)
def gg (c a) := lc bN (tG c a) (bf 0)
lemma db (i) : Decays₂ (bf 0 i) := td (tbf ..)
lemma mS_ip (i j) : mS i j = ip (bf 0 i) (bf 0 j) := (mS_eq ..).trans (ipc _ _)
lemma spa (h : Pie.Facts) {j} (hj : j<bN) (p : ℕ) (u m : ℕ → ℝ) (hu : ∀ i<bN, qB i=p ∨ u i=0) (hm : ∀ i<bN, qB i=qB j ∨ m i=0) :
    (if p=qB j then ∑ i ∈ range (qN (qB j)), u (qI (qB j) i)*m (qI (qB j) i) else 0) = ∑ i ∈ range bN, u i*m i := by
  obtain ⟨A,B,-⟩ := h.2.2.2.2.1
  --> A : ∀ i < bN, qB i < 2 ∧ qP i < qN (qB i) ∧ qI (qB i) (qP i) = i
  --> B : ∀ b < 2, ∀ i < qN b, qI b i < bN ∧ qB (qI b i) = b ∧ qP (qI b i) = i
  replace B := B _ (A j hj).1
  --> B : ∀ i < qN (qB j), qI (qB j) i < bN ∧ qB (qI (qB j) i) = qB j ∧ qP (qI (qB j) i) = i
  rw [← sum_filter_of_ne (s := range bN) (p := fun i => qB i=qB j) fun i hi n => (hm i (mem_range.1 hi)).resolve_right (right_ne_zero_of_mul n)]
  --> ⊢ … = ∑ x ∈ range bN with qB x = qB j, u x * m x
  split_ifs with e
  --> e : p = qB j
  --> ⊢ ∑ i ∈ range (qN (qB j)), u (qI (qB j) i) * m (qI (qB j) i) = ∑ x ∈ range bN with qB x = qB j, u x * m x
  · refine sum_nbij' (qI (qB j)) qP ?_ ?_ ?_ ?_ (fun _ _ => rfl) <;> intro a ha <;> simp only [mem_range, mem_filter] at ha ⊢
    --> a : ℕ;  ha : a < qN (qB j)  ⊢ qI (qB j) a < bN ∧ qB (qI (qB j) a) = qB j
    · simp [B a ha]
    --> a : ℕ;  ha : a < bN ∧ qB a = qB j  ⊢ qP a < qN (qB j)
    · rw [← ha.2]; /-> ⊢ qP a < qN (qB a) -/ exact (A a ha.1).2.1
    --> a : ℕ;  ha : a < qN (qB j)  ⊢ qP (qI (qB j) a) = a
    · simp [B a ha]
    --> a : ℕ;  ha : a < bN ∧ qB a = qB j  ⊢ qI (qB j) (qP a) = a
    · rw [← ha.2]; /-> ⊢ qI (qB a) (qP a) = a -/ exact (A a ha.1).2.2
  --> e : ¬p = qB j  ⊢ 0 = ∑ x ∈ range bN with qB x = qB j, u x * m x
  · refine (sum_eq_zero fun i hi => ?_).symm
    --> i : ℕ;  hi : i ∈ {x ∈ range bN | qB x = qB j}  ⊢ u i * m i = 0
    simp only [mem_range, mem_filter] at hi
    --> hi : i < bN ∧ qB i = qB j
    rw [(hu i hi.1).resolve_left (by omega), zero_mul]
lemma yA_s (h : Pie.Facts) {c j a} (hc : c<4) (hj : j<bN) (ha : a<tN) : yA c j a = ∑ i ∈ range bN, tU c a i*yAt c j i :=
  spa h hj (qA c a) (tU c a) (yAt c j) (fun i hi => (h.2.2.2.2.1.2.2.1 c hc a ha i hi).imp_right (by tauto)) (fun i hi => (h.2.2.2.2.1.2.2.2 c hc j hj i hi).imp_right (by tauto))
lemma yB_s (h : Pie.Facts) {c j a} (hc : c<4) (hj : j<bN) (ha : a<tN) : yB c j a = ∑ i ∈ range bN, tU c a i*yBt c j i :=
  spa h hj (qA c a) (tU c a) (yBt c j) (fun i hi => (h.2.2.2.2.1.2.2.1 c hc a ha i hi).imp_right (by tauto)) (fun i hi => (h.2.2.2.2.1.2.2.2 c hc j hj i hi).imp_right (by tauto))
lemma yS_s (h : Pie.Facts) {c j a} (hc : c<4) (hj : j<bN) (ha : a<tN) : yS c j a = ∑ i ∈ range bN, tG c a i*ySt c j i :=
  spa h hj (qA c a) (tG c a) (ySt c j) (fun i hi => (h.2.2.2.2.1.2.2.1 c hc a ha i hi).imp_right (by tauto)) (fun i hi => (h.2.2.2.2.1.2.2.2 c hc j hj i hi).imp_right (by tauto))
lemma yS_eq (h : Pie.Facts) {c j a} (hc : c<4) (hj : j<bN) (ha : a<tN) : yS c j a = ip (gg c a) (bf 0 j) := by simp only [gg, ipl db (db _), yS_s h hc hj ha, ySt, mS_ip]
lemma piece (h : Pie.Facts) (c) (hc : c<4) {f} (hf : Trial f) : ∑ a ∈ range tN, (if a<cN c then -1 else 1)*ip (gg c a) f^2 ≤ QQ c f f+tD c*ip f f := by
  refine leh (u := fun a => lc bN (tU c a) (bf 0)) (χ := fun a => lc bN (tU c a) (ch c)) (g := gg c) (QQ_form c) (QQ_ix c hc) (by have := h.1.2; unfold cN; split_ifs <;> omega) (h.1.1 c (by omega)) (fun _ => tlc (tbf 0)) (fun _ => dlc (dch c)) (fun _ => dlc db) (fun i f hf => ?_) (psd_congr (h.2.1 c hc) fun a ha b _ => ?_) hf
  --> hf✝ : Trial f✝;  i : ℕ  ⊢ QQ c (lc bN (tU c i) (bf 0)) f = ip (lc bN (tU c i) (ch c)) f
  · simp only [Ql (QQ_form c) (tbf 0) hf, ipl (dch c) (td hf), QQ_bf _ _ hf]; /-> ⊢ ∑ x ∈ range bN, tU c i x * ∫ (r : Space), ch c x r * f r = ∑ i_1 ∈ range bN, tU c i i_1 * ip (ch c i_1) f -/ rfl
  --> a : ℕ;  ha : a < tN;  b : ℕ;  x✝ : b < tN
  --> ⊢ (if a = b then if a < cN c then -1 else 1 else 0) - ∑ j ∈ range bN, (y1 c a j * tU c b j + y2 c a j * tG c b j) = (if a = b then if a < cN c then -1 else 1 else 0) - (ip (lc bN (tU c a) (ch c)) (lc bN (tU c b) (bf 0)) + (tD c)⁻¹ * (ip (lc bN (tU c a) (ch c)) (lc bN (tU c b) (ch c)) + ip (gg c a) (gg c b) - 2 * ip (lc bN (tU c a) (ch c)) (gg c b)))
  have A {j} (hj : j<bN) : ip (lc bN (tU c a) (ch c)) (bf 0 j) = yA c j a := by simp only [ipl (dch c) (db _), yA_s h hc hj ha, yAt, mA_eq]; /-> ⊢ ∑ i ∈ range bN, tU c a i * ip (ch c i) (bf 0 j) = ∑ x ∈ range bN, tU c a x * ∫ (r : Space), ch c x r * bf 0 j r -/ rfl
  have B {j} (hj : j<bN) : ip (lc bN (tU c a) (ch c)) (ch c j) = yB c j a := by simp only [ipl (dch c) (dch ..), yB_s h hc hj ha, yBt, mB_eq]; /-> ⊢ ∑ i ∈ range bN, tU c a i * ip (ch c i) (ch c j) = ∑ x ∈ range bN, tU c a x * ∫ (r : Space), ch c x r * ch c j r -/ rfl
  congr 1
  --> ⊢ ∑ j ∈ range bN, (y1 c a j * tU c b j + y2 c a j * tG c b j) = ip (lc bN (tU c a) (ch c)) (lc bN (tU c b) (bf 0)) + (tD c)⁻¹ * (ip (lc bN (tU c a) (ch c)) (lc bN (tU c b) (ch c)) + ip (gg c a) (gg c b) - 2 * ip (lc bN (tU c a) (ch c)) (gg c b))
  rw [gg.eq_1 c b, ipr db (dlc (dch c)), ipr db (dlc (dch c)), ipr (dch c) (dlc (dch c)), ipr (f := gg c a) db (dlc db)]
  --> ⊢ … = ∑ i ∈ range bN, ip (lc bN (tU c a) (ch c)) (bf 0 i) * tU c b i + (tD c)⁻¹ * (∑ i ∈ range bN, ip (lc bN (tU c a) (ch c)) (ch c i) * tU c b i + ∑ i ∈ range bN, ip (gg c a) (bf 0 i) * tG c b i - 2 * ∑ i ∈ range bN, ip (lc bN (tU c a) (ch c)) (bf 0 i) * tG c b i)
  simp only [mul_sum, ← sum_add_distrib, ← sum_sub_distrib, y1, y2]
  --> ⊢ ∑ j ∈ range bN, ((yA c j a + yB c j a / tD c) * tU c b j + (yS c j a - 2 * yA c j a) / tD c * tG c b j) = ∑ x ∈ range bN, (ip (lc bN (tU c a) (ch c)) (bf 0 x) * tU c b x + (tD c)⁻¹ * (ip (lc bN (tU c a) (ch c)) (ch c x) * tU c b x + ip (gg c a) (bf 0 x) * tG c b x - 2 * (ip (lc bN (tU c a) (ch c)) (bf 0 x) * tG c b x)))
  exact sum_congr rfl fun j hj => by rw [mem_range] at hj; rw [A hj, B hj, yS_eq h hc hj ha]; /-> j : ℕ;  hj : j < bN  ⊢ … + (ip (gg c a) (bf 0 j) - 2 * yA c j a) / tD c * tG c b j = yA c j a * tU c b j + (tD c)⁻¹ * (yB c j a * tU c b j + ip (gg c a) (bf 0 j) * tG c b j - 2 * (yA c j a * tG c b j)) -/ ring
lemma qo (n) (a b c : ℕ → ℝ) : quad n (fun i j => a i*b j) c = (∑ i ∈ range n, a i*c i)*∑ i ∈ range n, b i*c i := by
  rw [sum_mul_sum]; exact sum_congr rfl fun _ _ => sum_congr rfl fun _ _ => by ring
def VV (r : Space) := ∑ c ∈ range 4, cZ c*Vc c 0 r
@[fun_prop] lemma wVV : Weight VV := by unfold VV; /-> ⊢ Weight fun r => ∑ c ∈ range 4, cZ c * Vc c 0 r -/ fun_prop
def e0 := -(0.52411+∑ c ∈ range 5, tD c)
lemma tri2 (n) (A : ℕ → ℕ → ℝ) (x) (h : ∀ i ∈ range n, ∀ j ∈ range n, A i j = A j i) : quad n (fun i j => if i < j then 0 else (if i=j then 1 else 2)*A i j) x = quad n A x := by
  have t (B : ℕ → ℕ → ℝ) : quad n B x = ∑ i ∈ range n, ∑ j ∈ range n, (x i*B i j*x j+x j*B j i*x i)/2 := by
    simp only [← sum_div, sum_add_distrib]; rw [sum_comm (f := fun i j => x j*B j i*x i), quad]; /-> ⊢ ∑ i ∈ range n, ∑ j ∈ range n, x i * B i j * x j = (∑ x_1 ∈ range n, ∑ x_2 ∈ range n, x x_1 * B x_1 x_2 * x x_2 + ∑ y ∈ range n, ∑ x_1 ∈ range n, x y * B y x_1 * x x_1) / 2 -/ ring
  rw [t]; refine sum_congr rfl fun i hi => sum_congr rfl fun j hj => ?_
  --> i : ℕ;  hi : i ∈ range n;  j : ℕ;  hj : j ∈ range n
  --> ⊢ ((x i * …) * x j + (x j * if j < i then 0 else (if j = i then 1 else 2) * A j i) * x i) / 2 = x i * A i j * x j
  rw [h j hj i hi]; /-> ⊢ (… + (x j * if j < i then 0 else (if j = i then 1 else 2) * A i j) * x i) / 2 = x i * A i j * x j -/ split_ifs <;> first | omega | ring
lemma onebody (h : Pie.Facts) (le : nB 0 ≤ bN) {f} (hf : Trial f) :
    e0*(∫ r, f r^2) + quad (nM 0) hP (fun p => ip (orb 0 p) f) ≤ form₁ VV f f := by
  obtain ⟨c,hc⟩ := surj (by positivity) h.2.2.2.1 fun j => ip (bf 0 j) f
  --> c : ℕ → ℝ;  hc : ∀ j < bN, ∑ i ∈ range bN, c i * mR i j = ip (bf 0 j) f
  have F : Decays₂ (lc bN c (bf 0)) := dlc db
  have E {n} (l : n ≤ bN) (d : ℕ → ℝ) : ∑ j ∈ range bN, (∑ i ∈ range n, d i*mR i j)*c j = ip (lc n d (bf 0)) f := by
    rw [ipl db (td hf)]; simp only [sum_mul]; rw [sum_comm]
    --> ⊢ ∑ y ∈ range n, ∑ x ∈ range bN, d y * mR y x * c x = ∑ i ∈ range n, d i * ip (bf 0 i) f
    refine sum_congr rfl fun j hj => ?_
    --> j : ℕ;  hj : j ∈ range n  ⊢ ∑ x ∈ range bN, d j * mR j x * c x = d j * ip (bf 0 j) f
    rw [← hc j ((mem_range.1 hj).trans_le l), mul_sum]
    --> ⊢ ∑ x ∈ range bN, d j * mR j x * c x = ∑ i ∈ range bN, d j * (c i * mR i j)
    refine sum_congr rfl fun i _ => ?_
    --> i : ℕ;  x✝ : i ∈ range bN  ⊢ d j * mR j i * c i = d j * (c i * mR i j)
    have : mR j i = mR i j := by
      by_cases e : i=j
      --> e : i = j
      · rw [e]
      --> e : ¬i = j
      · simp only [mR, if_neg e, if_neg (Ne.symm e), mS_ip]; /-> ⊢ ip (bf 0 j) (bf 0 i) + 0 = ip (bf 0 i) (bf 0 j) + 0 -/ rw [ipc]
    rw [this]; /-> ⊢ d j * mR i j * c i = d j * (c i * mR i j) -/ ring
  have S (k a) (hk : k ∈ range 4) (ha : a ∈ range tN) : ∑ j ∈ range bN, yR k j a*c j = ip (gg k a) f := by
    refine Eq.trans (sum_congr rfl fun j hj => ?_) (E le_rfl (tG k a))
    --> j : ℕ;  hj : j ∈ range bN  ⊢ yR k j a * c j = (∑ i ∈ range bN, tG k a i * mR i j) * c j
    rw [yR, yS_s h (mem_range.1 hk) (mem_range.1 hj) (mem_range.1 ha)]
    --> ⊢ (∑ i ∈ range bN, tG k a i * ySt k j i + tG k a j * mE j) * c j = (∑ i ∈ range bN, tG k a i * mR i j) * c j
    simp only [mR, ySt, mul_add, sum_add_distrib, mul_ite, mul_zero, sum_ite_eq', hj, if_true]
  have P (p) : ∑ j ∈ range bN, yP j p*c j = ip (orb 0 p) f := E le (gsU 0 p)
  have H (p) : ∑ j ∈ range bN, yH j p*c j = ∑ q ∈ range (nM 0), hP p q*ip (orb 0 q) f := by
    simp only [yH, ← P, sum_mul, mul_sum, mul_assoc]; /-> ⊢ ∑ j ∈ range bN, ∑ x ∈ range (nM 0), hP p x * (yP j x * c j) = ∑ x ∈ range (nM 0), ∑ i ∈ range bN, hP p x * (yP i x * c i) -/ exact sum_comm
  have B : quad bN mR c ≤ ip f f := by
    have e : quad bN mR c = ip (lc bN c (bf 0)) f := by
      rw [← E le_rfl c]; simp only [sum_mul]; /-> ⊢ quad bN mR c = ∑ x ∈ range bN, ∑ i ∈ range bN, c i * mR i x * c x -/ exact sum_comm
    have e2 : ip (lc bN c (bf 0)) (lc bN c (bf 0)) ≤ quad bN mR c := by
      rw [← ipq db db]; refine sum_le_sum fun i _ => sum_le_sum fun j _ => ?_
      --> i : ℕ;  x✝¹ : i ∈ range bN;  j : ℕ;  x✝ : j ∈ range bN
      --> ⊢ c i * (fun i j => ip (bf 0 i) (bf 0 j)) i j * c j ≤ c i * mR i j * c j
      simp only [mR, mS_ip]; split_ifs with q
      --> q : i = j  ⊢ c i * ip (bf 0 i) (bf 0 j) * c j ≤ c i * (ip (bf 0 i) (bf 0 j) + mE i) * c j
      · subst q; have : 0 ≤ mE i := by unfold mE; /-> ⊢ 0 ≤ |mS i i| / 10000000000000 -/ positivity
        --> ⊢ c i * ip (bf 0 i) (bf 0 i) * c i ≤ c i * (ip (bf 0 i) (bf 0 i) + mE i) * c i
        nlinarith [mul_nonneg this (sq_nonneg (c i))]
      --> q : ¬i = j  ⊢ c i * ip (bf 0 i) (bf 0 j) * c j ≤ c i * (ip (bf 0 i) (bf 0 j) + 0) * c j
      · simp
    generalize lc bN c (bf 0) = x at *
    --> x : Space → ℝ;  F : Decays₂ x;  e : quad bN mR c = ip x f;  e2 : ip x x ≤ quad bN mR c
    have : 0 ≤ ip f f+ip x x-2*ip x f := by
      simp (disch := fun_prop) only [ip, ← integral_const_mul, ← integral_add, ← integral_sub]
      --> ⊢ 0 ≤ ∫ (a : Space), f a * f a + x a * x a - 2 * (x a * f a)
      exact integral_nonneg fun r => by simp only [Pi.zero_apply]; /-> r : Space  ⊢ 0 ≤ f r * f r + x r * x r - 2 * (x r * f r) -/ nlinarith [sq_nonneg (f r-x r)]
    linarith
  have p := quad_le h.2.2.1 c
  --> p : quad bN (fun i j => ∑ p ∈ range (nM 0), yP i p * yH j p) c ≤ quad bN (fun i j => tD 4 * mR i j + if i < j then 0 else (if i = j then 1 else 2) * ∑ c ∈ range 4, ∑ a ∈ range tN, ySg c i a * yR c j a) c
  rw [quad_add, quad_mul, tri2 bN (fun i j => ∑ k ∈ range 4, ∑ a ∈ range tN, ySg k i a*yR k j a) c (fun _ _ _ _ => sum_congr rfl fun _ _ => sum_congr rfl fun _ _ => by unfold ySg; ring)] at p
  --> p : … ≤ tD 4 * quad bN mR c + quad bN (fun i j => ∑ k ∈ range 4, ∑ a ∈ range tN, ySg k i a * yR k j a) c
  simp only [quad_sum, qo, S, P, H] at p
  --> p : ∑ x ∈ range (nM 0), ip (orb 0 x) f * ∑ q ∈ range (nM 0), hP x q * ip (orb 0 q) f ≤ tD 4 * quad bN mR c + ∑ x ∈ range 4, ∑ x_1 ∈ range tN, (∑ i ∈ range bN, ySg x i x_1 * c i) * ∑ i ∈ range bN, yR x i x_1 * c i
  simp +contextual only [ySg, mul_assoc, ← mul_sum, S, ← sq] at p
  --> p : … ≤ tD 4 * quad bN mR c + ∑ x ∈ range 4, ∑ x_1 ∈ range tN, (if x_1 < cN x then -1 else 1) * ip (gg x x_1) f ^ 2
  have t := sum_le_sum fun k hk => piece h k (mem_range.1 hk) hf
  --> t : ∑ i ∈ range 4, ∑ a ∈ range tN, (if a < cN i then -1 else 1) * ip (gg i a) f ^ 2 ≤ ∑ i ∈ range 4, (QQ i f f + tD i * ip f f)
  have v : ∫ r, VV r*f r^2 = ∑ c ∈ range 4, cZ c*∫ r, Vc c 0 r*f r^2 := by
    simp only [VV, sum_mul, mul_assoc]; rw [integral_finsetSum _ fun _ _ => by fun_prop]; /-> ⊢ ∑ i ∈ range 4, ∫ (a : Space), cZ i * (Vc i 0 a * f a ^ 2) = … -/ simp only [integral_const_mul]
  have := p.trans (add_le_add (mul_le_mul_of_nonneg_left B (h.1.1 4 (by omega)).le) t)
  --> this : ∑ x ∈ range (nM 0), ip (orb 0 x) f * ∑ q ∈ range (nM 0), hP x q * ip (orb 0 q) f ≤ tD 4 * ip f f + ∑ i ∈ range 4, (QQ i f f + tD i * ip f f)
  rw [f1 wVV hf, v]
  --> ⊢ … ≤ form₁ (fun x => 0) f f + ∑ c ∈ range 4, cZ c * ∫ (r : Space), Vc c 0 r * f r ^ 2
  simp only [quad, mul_assoc, ← mul_sum, e0]
  --> ⊢ (-(0.52411 + ∑ c ∈ range 5, tD c) * ∫ (r : Space), f r ^ 2) + ∑ x ∈ range (nM 0), ip (orb 0 x) f * ∑ i ∈ range (nM 0), hP x i * ip (orb 0 i) f ≤ …
  simp only [QQ_self _ hf, sum_range_succ, sum_range_zero, show ip f f = ∫ r, f r^2 by simp only [ip, sq]] at this ⊢
  --> ⊢ (-(0.52411 + (0 + tD 0 + tD 1 + tD 2 + tD 3 + tD 4)) * ∫ (r : Space), f r ^ 2) + … ≤ form₁ (fun x => 0) f f + ((((0 + cZ 0 * ∫ (r : Space), Vc 0 0 r * f r ^ 2) + cZ 1 * ∫ (r : Space), Vc 1 0 r * f r ^ 2) + cZ 2 * ∫ (r : Space), Vc 2 0 r * f r ^ 2) + cZ 3 * ∫ (r : Space), Vc 3 0 r * f r ^ 2)
  norm_num [cA, cR] at this
  linarith
end My
end
end

-- Module Rdm
section
noncomputable section
namespace My
open QM Real Finset Numerics
section
def S2 (M : ℕ) (f : ℕ → ℕ → ℝ) := ∑ p ∈ range M, ∑ q ∈ range M, f p q
def S4 (M : ℕ) (f : ℕ → ℕ → ℕ → ℕ → ℝ) := ∑ p ∈ range M, ∑ q ∈ range M, ∑ r ∈ range M, ∑ s ∈ range M, f p q r s
def md (s p : ℕ) := 2*p+s
open SpinOrbitals
lemma d00 (s p q) : δ (md s p) (md s q) = δ p q := by simp [δ,md]
lemma d01 (p q) : δ (md 0 p) (md 1 q) = 0 := if_neg (by unfold md; omega)
lemma d10 (p q) : δ (md 1 p) (md 0 q) = 0 := if_neg (by unfold md; omega)
lemma s2 (f : ℕ → ℝ) : ∑ k ∈ range 2, f k = f 0+f 1 := by simp [sum_range_succ]
variable (m : SpinOrbitals (·%2) (spinCount 6 3)) {M : ℕ} {Z : ℕ → ℕ → ℕ → ℕ → ℝ}
def ga (p q) := ∑ s ∈ range 2, m.γ (md s p) (md s q)
def Ga (p q r u) := ∑ s ∈ range 2, ∑ t ∈ range 2, m.Γ (md s p) (md t q) (md s r) (md t u)
def Pos (M) (Z : ℕ → ℕ → ℕ → ℕ → ℝ) := ∀ v : ℕ → ℕ → Fock, 0 ≤ S4 M fun p q r s => Z p q r s*inner ℝ (v p q) (v r s)
lemma S4c {f g} (h : ∀ p q r s, f p q r s = g p q r s) : S4 M f = S4 M g := by simp only [S4,h]
lemma Gs (p q r s) : m.Γ q p s r = m.Γ p q r s := by simp only [Γ, m.aa p q, m.aa r s, inner_neg_neg]
lemma Gr (p q r s) : m.Γ p q s r = -m.Γ p q r s := by simp only [Γ, m.aa r s, inner_neg_right]
lemma Ga_sw (p q r s) : Ga m q p s r = Ga m p q r s := by
  rw [Ga, sum_comm]; /-> ⊢ ∑ y ∈ range 2, ∑ x ∈ range 2, m.Γ (md x q) (md y p) (md x s) (md y r) = Ga m p q r s -/ exact sum_congr rfl fun _ _ => sum_congr rfl fun _ _ => Gs ..
lemma cQ (h : Pos M Z) : 0 ≤ S4 M fun p q r s => Z p q r s*(δ p r*δ q s*4-δ p s*δ q r*2-δ p r*ga m s q*2-δ q s*ga m r p*2+δ p s*ga m r q+δ q r*ga m s p+Ga m r s p q) := by
  refine (sum_nonneg (s := range 2) fun s _ => sum_nonneg (s := range 2) fun t _ => h fun p q => m.c (md s p) (m.c (md t q) m.Ψ)).trans_eq ?_
  --> ⊢ (∑ i ∈ range 2, ∑ i_1 ∈ range 2, S4 M fun p q r s => Z p q r s * inner ℝ ((m.c (md i p)) ((m.c (md i_1 q)) m.Ψ)) ((m.c (md i r)) ((m.c (md i_1 s)) m.Ψ))) = …
  simp only [s2]; simp only [S4, ← sum_add_distrib]; refine S4c fun p q r s => ?_
  --> p q r s : ℕ
  --> ⊢ Z p q r s * inner ℝ ((m.c (md 0 p)) ((m.c (md 0 q)) m.Ψ)) ((m.c (md 0 r)) ((m.c (md 0 s)) m.Ψ)) + Z p q r s * inner ℝ ((m.c (md 0 p)) ((m.c (md 1 q)) m.Ψ)) ((m.c (md 0 r)) ((m.c (md 1 s)) m.Ψ)) + (Z p q r s * inner ℝ ((m.c (md 1 p)) ((m.c (md 0 q)) m.Ψ)) ((m.c (md 1 r)) ((m.c (md 0 s)) m.Ψ)) + Z p q r s * inner ℝ ((m.c (md 1 p)) ((m.c (md 1 q)) m.Ψ)) ((m.c (md 1 r)) ((m.c (md 1 s)) m.Ψ))) = …
  simp only [m.Q, d00, d01, d10, ga, Ga, s2]; ring
lemma cG1 (h : Pos M Z) (z : ℕ → ℕ → ℝ) : 0 ≤ S4 M fun p q r s => Z p q r s*(δ q s*ga m p r+Ga m p s q r-z r s*ga m p q-z p q*ga m r s+z p q*z r s) := by
  refine (h fun p q => m.c (md 0 q) (m.a (md 0 p) m.Ψ)+m.c (md 1 q) (m.a (md 1 p) m.Ψ)-z p q • m.Ψ).trans_eq (S4c fun p q r s => ?_)
  --> p q r s : ℕ
  --> ⊢ Z p q r s * inner ℝ ((m.c (md 0 q)) ((m.a (md 0 p)) m.Ψ) + (m.c (md 1 q)) ((m.a (md 1 p)) m.Ψ) - z p q • m.Ψ) ((m.c (md 0 s)) ((m.a (md 0 r)) m.Ψ) + (m.c (md 1 s)) ((m.a (md 1 r)) m.Ψ) - z r s • m.Ψ) = …
  have a (p q) : inner ℝ (m.c q (m.a p m.Ψ)) m.Ψ = m.γ p q := m.adjoint ..
  have b (p q) : inner ℝ m.Ψ (m.c q (m.a p m.Ψ)) = m.γ p q := by rw [real_inner_comm, a]
  simp only [inner_add_left, inner_add_right, inner_sub_left, inner_sub_right, real_inner_smul_left, real_inner_smul_right, a, b, m.G, m.normal, d00,d01,d10,ga,Ga,s2, Gr m _ _ (md _ q) (md _ r)]; ring
lemma cG3 (h : Pos M Z) : 0 ≤ S4 M fun p q r s => Z p q r s*(δ q s*ga m p r*3-Ga m p s r q*2-Ga m p s q r) := by
  have a (s t) := h fun p q => m.c (md s q) (m.a (md t p) m.Ψ)
  --> a : ∀ (s t : ℕ), 0 ≤ S4 M fun p q r s_1 => Z p q r s_1 * inner ℝ ((m.c (md s q)) ((m.a (md t p)) m.Ψ)) ((m.c (md s s_1)) ((m.a (md t r)) m.Ψ))
  have b := add_nonneg (a 0 1) (a 1 0)
  --> b : 0 ≤ (S4 M fun p q r s => Z p q r s * inner ℝ ((m.c (md 0 q)) ((m.a (md 1 p)) m.Ψ)) ((m.c (md 0 s)) ((m.a (md 1 r)) m.Ψ))) + S4 M fun p q r s => Z p q r s * inner ℝ ((m.c (md 1 q)) ((m.a (md 0 p)) m.Ψ)) ((m.c (md 1 s)) ((m.a (md 0 r)) m.Ψ))
  refine (add_nonneg (add_nonneg b b) (h fun p q => m.c (md 0 q) (m.a (md 0 p) m.Ψ)-m.c (md 1 q) (m.a (md 1 p) m.Ψ))).trans_eq ?_
  simp only [S4, ← sum_add_distrib]; refine S4c fun p q r s => ?_
  --> p q r s : ℕ  ⊢ (long)
  simp only [inner_sub_left, inner_sub_right, m.G, d00,d01,d10,ga,Ga,s2, Gr m _ _ (md _ q) (md _ r)]; ring
lemma cC {Y} (h : psd M Y) (sy : ∀ p q, Y p q = Y q p) : 0 ≤ S2 M fun p q => Y p q*(ga m p q*5-∑ r ∈ range M, Ga m p r q r) := by
  have a (s t) (ht : t<2) := psd_trace (m.psd_contraction (s:=t) (I := (range M).image (md t)) (by simp [md]; omega) M (md s)) h fun p _ q _ => sy p q
  --> a : ∀ (s t : ℕ), t < 2 → 0 ≤ ∑ i ∈ range M, ∑ j ∈ range M, ((↑(spinCount 6 3 t) - δ (md s j % 2) t) * m.γ (md s i) (md s j) - ∑ r ∈ image (md t) (range M), m.Γ (md s i) r (md s j) r) * Y i j
  refine (add_nonneg (add_nonneg (a 0 0 (by omega)) (a 0 1 (by omega))) (add_nonneg (a 1 0 (by omega)) (a 1 1 (by omega)))).trans_eq ?_
  simp only [← sum_add_distrib]; refine sum_congr rfl fun p _ => sum_congr rfl fun q _ => ?_
  --> p : ℕ;  x✝¹ : p ∈ range M;  q : ℕ;  x✝ : q ∈ range M  ⊢ (long)
  have i (t) (f : ℕ → ℝ) : ∑ r ∈ (range M).image (md t), f r = ∑ r ∈ range M, f (md t r) := sum_image fun _ _ _ _ => by simp [md]
  have e (s p) : md s p%2 = s%2 := by unfold md; /-> ⊢ (2 * p + s) % 2 = s % 2 -/ omega
  simp only [i, ga, Ga, s2, sum_add_distrib, e]; norm_num [spinCount,δ]; ring
def NN (n : ℕ) : Module.End ℝ Fock := ∑ p ∈ range n, m.c p ∘ₗ m.a p
lemma NNa (n p u) : NN m n (m.a p u) = m.a p (NN m n u)-if p<n then m.a p u else 0 := by
  simp [NN, m.ac, m.aa p, δ, sum_add_distrib]
lemma NNc (n u) : NN m n (m.c n u) = m.c n (NN m n u) := by
  simp [NN, m.ac, m.cc n, δ, apply_ite (m.c _)]
lemma NNi (n u v) : inner ℝ (NN m n u) v = ∑ p ∈ range n, inner ℝ (m.a p u) (m.a p v) := by simp [NN, sum_inner, m.adjoint]
lemma integ (n) (k : ℤ) (u) : 0 ≤ inner ℝ (NN m n u) (NN m n u)-(2*k+1)*inner ℝ (NN m n u) u+k*(k+1)*inner ℝ u u := by
  induction n generalizing k u with
  | zero =>
    --> ⊢ 0 ≤ inner ℝ ((NN m 0) u) ((NN m 0) u) - (2 * ↑k + 1) * inner ℝ ((NN m 0) u) u + ↑k * (↑k + 1) * inner ℝ u u
    have : 0 ≤ k*(k+1) := by rcases le_or_gt 0 k with h|h <;> nlinarith
    have : (0:ℝ) ≤ k*(k+1) := mod_cast this
    simp [NN]; /-> ⊢ 0 ≤ ↑k * (↑k + 1) * ‖u‖ ^ 2 -/ positivity
  | succ n ih =>
    --> ih : ∀ (k : ℤ) (u : Fock), 0 ≤ inner ℝ ((NN m n) u) ((NN m n) u) - (2 * ↑k + 1) * inner ℝ ((NN m n) u) u + ↑k * (↑k + 1) * inner ℝ u u
    --> ⊢ 0 ≤ inner ℝ ((NN m (n + 1)) u) ((NN m (n + 1)) u) - (2 * ↑k + 1) * inner ℝ ((NN m (n + 1)) u) u + ↑k * (↑k + 1) * inner ℝ u u
    have a := ih (k-1) (m.a n u); have b := ih k (m.c n u)
    --> a : 0 ≤ inner ℝ ((NN m n) ((m.a n) u)) ((NN m n) ((m.a n) u)) - (2 * ↑(k - 1) + 1) * inner ℝ ((NN m n) ((m.a n) u)) ((m.a n) u) + ↑(k - 1) * (↑(k - 1) + 1) * inner ℝ ((m.a n) u) ((m.a n) u)
    --> b : 0 ≤ inner ℝ ((NN m n) ((m.c n) u)) ((NN m n) ((m.c n) u)) - (2 * ↑k + 1) * inner ℝ ((NN m n) ((m.c n) u)) ((m.c n) u) + ↑k * (↑k + 1) * inner ℝ ((m.c n) u) ((m.c n) u)
    simp only [NNa, lt_irrefl, if_false, sub_zero, NNc, m.inner_c, δ, if_true] at a b
    --> a : 0 ≤ inner ℝ ((m.a n) ((NN m n) u)) ((m.a n) ((NN m n) u)) - (2 * ↑(k - 1) + 1) * inner ℝ ((m.a n) ((NN m n) u)) ((m.a n) u) + …
    --> b : 0 ≤ 1 * inner ℝ ((NN m n) u) ((NN m n) u) - inner ℝ ((m.a n) ((NN m n) u)) ((m.a n) ((NN m n) u)) - (2 * ↑k + 1) * (1 * inner ℝ ((NN m n) u) u - inner ℝ ((m.a n) ((NN m n) u)) ((m.a n) u)) + ↑k * (↑k + 1) * (1 * inner ℝ u u - inner ℝ ((m.a n) u) ((m.a n) u))
    have z (v) : inner ℝ (m.a n (m.a n u)) v = 0 := by
      have := congrArg (inner ℝ · v) (m.aa n n u); simp only [inner_neg_left] at this; /-> this : inner ℝ ((m.a n) ((m.a n) u)) v = -inner ℝ ((m.a n) ((m.a n) u)) v -/ linarith
    rw [show NN m (n+1) u = NN m n u+m.c n (m.a n u) by simp [NN, sum_range_succ], real_inner_add_add_self, inner_add_left, m.inner_c, z, real_inner_comm (m.c n _) (NN m n u), m.adjoint, m.adjoint, real_inner_comm (m.a n (NN m n u)) (m.a n u), δ, if_pos rfl]
    --> ⊢ 0 ≤ inner ℝ ((NN m n) u) ((NN m n) u) + 2 * inner ℝ ((m.a n) ((NN m n) u)) ((m.a n) u) + (1 * inner ℝ ((m.a n) u) ((m.a n) u) - 0) - (2 * ↑k + 1) * (inner ℝ ((NN m n) u) u + inner ℝ ((m.a n) u) ((m.a n) u)) + ↑k * (↑k + 1) * inner ℝ u u
    push_cast at a; /-> a : 0 ≤ … - (2 * (↑k - 1) + 1) * … + (↑k - 1) * (↑k - 1 + 1) * inner ℝ ((m.a n) u) ((m.a n) u) -/ linarith
lemma out (u) : ∑ p ∈ range (2*M), inner ℝ (m.a p u) (m.a p u) = ∑ p ∈ range (2*M), inner ℝ (m.a p u) (m.a p u) := rfl
lemma cN2 (M) : 0 ≤ 30-10*(∑ p ∈ range M, ga m p p)+S2 M fun p q => Ga m p q p q := by
  have h := integ m (2*M) 5 m.Ψ
  --> h : 0 ≤ inner ℝ ((NN m (2 * M)) m.Ψ) ((NN m (2 * M)) m.Ψ) - (2 * ↑5 + 1) * inner ℝ ((NN m (2 * M)) m.Ψ) m.Ψ + ↑5 * (↑5 + 1) * inner ℝ m.Ψ m.Ψ
  have e (p) (hp : p ∈ range (2*M)) : inner ℝ (m.a p m.Ψ) (m.a p (NN m (2*M) m.Ψ)) = m.γ p p+∑ q ∈ range (2*M), m.Γ p q p q := by
    have := NNi m (2*M) (m.a p m.Ψ) (m.a p m.Ψ)
    --> this : inner ℝ ((NN m (2 * M)) ((m.a p) m.Ψ)) ((m.a p) m.Ψ) = ∑ p_1 ∈ range (2 * M), inner ℝ ((m.a p_1) ((m.a p) m.Ψ)) ((m.a p_1) ((m.a p) m.Ψ))
    rw [NNa, if_pos (mem_range.1 hp), inner_sub_left, real_inner_comm] at this
    --> this : inner ℝ ((m.a p) m.Ψ) ((m.a p) ((NN m (2 * M)) m.Ψ)) - inner ℝ ((m.a p) m.Ψ) ((m.a p) m.Ψ) = …
    simp only [γ,Γ]; /-> ⊢ … = inner ℝ ((m.a p) m.Ψ) ((m.a p) m.Ψ) + ∑ q ∈ range (2 * M), inner ℝ ((m.a q) ((m.a p) m.Ψ)) ((m.a q) ((m.a p) m.Ψ)) -/ linarith
  rw [NNi, NNi, sum_congr rfl e] at h
  --> h : 0 ≤ ∑ x ∈ range (2 * M), (m.γ x x + ∑ q ∈ range (2 * M), m.Γ x q x q) - (2 * ↑5 + 1) * ∑ p ∈ range (2 * M), inner ℝ ((m.a p) m.Ψ) ((m.a p) m.Ψ) + ↑5 * (↑5 + 1) * inner ℝ m.Ψ m.Ψ
  have t (M) (f : ℕ → ℝ) : ∑ p ∈ range (2*M), f p = ∑ p ∈ range M, (f (md 0 p)+f (md 1 p)) := by
    induction M with
    --> h : 0 ≤ ∑ x ∈ range (2 * M), (m.γ x x + ∑ q ∈ range (2 * M), m.Γ x q x q) - (2 * ↑5 + 1) * ∑ p ∈ range (2 * M), inner ℝ ((m.a p) m.Ψ) ((m.a p) m.Ψ) + ↑5 * (↑5 + 1) * inner ℝ m.Ψ m.Ψ
    --> e : ∀ p ∈ range (2 * M), inner ℝ ((m.a p) m.Ψ) ((m.a p) ((NN m (2 * M)) m.Ψ)) = m.γ p p + ∑ q ∈ range (2 * M), m.Γ p q p q
    --> ⊢ ∑ p ∈ range (2 * 0), f p = ∑ p ∈ range 0, (f (md 0 p) + f (md 1 p))
    | zero => rfl
    --> h : 0 ≤ ∑ x ∈ range (2 * M), (m.γ x x + ∑ q ∈ range (2 * M), m.Γ x q x q) - (2 * ↑5 + 1) * ∑ p ∈ range (2 * M), inner ℝ ((m.a p) m.Ψ) ((m.a p) m.Ψ) + ↑5 * (↑5 + 1) * inner ℝ m.Ψ m.Ψ
    --> e : ∀ p ∈ range (2 * M), inner ℝ ((m.a p) m.Ψ) ((m.a p) ((NN m (2 * M)) m.Ψ)) = m.γ p p + ∑ q ∈ range (2 * M), m.Γ p q p q
    --> n : ℕ;  ih : ∑ p ∈ range (2 * n), f p = ∑ p ∈ range n, (f (md 0 p) + f (md 1 p))
    --> ⊢ ∑ p ∈ range (2 * (n + 1)), f p = ∑ p ∈ range (n + 1), (f (md 0 p) + f (md 1 p))
    | succ n ih => rw [Nat.mul_succ]; /-> ⊢ ∑ p ∈ range (2 * n + 2), f p = ∑ p ∈ range (n + 1), (f (md 0 p) + f (md 1 p)) -/ simp only [sum_range_succ, ih, md, add_zero, add_assoc]
  simp only [t, S2, ga, Ga, s2, sum_add_distrib, γ] at h ⊢; push_cast at h; linarith [m.normal]
lemma cg {Y} (h : psd M Y) : 0 ≤ S2 M fun p q => Y p q*ga m p q := by
  simp only [S2, ga, s2, mul_add, sum_add_distrib]; /-> ⊢ 0 ≤ ∑ x ∈ range M, ∑ x_1 ∈ range M, Y x x_1 * m.γ (md 0 x) (md 0 x_1) + ∑ x ∈ range M, ∑ x_1 ∈ range M, Y x x_1 * m.γ (md 1 x) (md 1 x_1) -/ exact add_nonneg (Fock.sum_inner_nonneg h _) (Fock.sum_inner_nonneg h _)
end
end My
end
end

-- Module Blk
def Blk.Facts : Prop :=
  (∀ «a» : ℕ, «a» < Numerics.«MM» → (((Numerics.«kB» «a») < (4 : ℕ)) ∧ (((Numerics.«kP» «a») < (Numerics.«kN» (Numerics.«kB» «a»))) ∧ (((Numerics.«kI» (Numerics.«kB» «a») (Numerics.«kP» «a»)) = «a») ∧ (((Numerics.«sw» «a») < Numerics.«MM») ∧ ((Numerics.«sw» (Numerics.«sw» … (the rest restates the numerics in Lean)
section
noncomputable section
namespace My
open QM Real Finset Numerics
lemma zV_eq (p q r s) : zV p q r s = eV 0 p q r s := rfl
def cj (A : ℕ → ℕ → ℝ) (a b : ℕ) := kA a*(kA b*A a b+kC*A a (sw b))+kC*(kA b*A (sw a) b+kC*A (sw a) (sw b))
def TT (x : ℕ → ℝ) (a : ℕ) := kA a*x a+kC*x (sw a)
lemma TTs (h : Blk.Facts) (x y) : ∑ a ∈ range MM, x a*TT y a = ∑ a ∈ range MM, TT x a*y a := by
  simp only [TT, mul_add, add_mul, sum_add_distrib]; congr 1
  --> ⊢ ∑ x_1 ∈ range MM, x x_1 * (kA x_1 * y x_1) = ∑ x_1 ∈ range MM, kA x_1 * x x_1 * y x_1
  · exact sum_congr rfl fun _ _ => by ring
  --> ⊢ ∑ x_1 ∈ range MM, x x_1 * (kC * y (sw x_1)) = ∑ x_1 ∈ range MM, kC * x (sw x_1) * y x_1
  have k (a) (ha : a ∈ range MM) := (h.1 a (mem_range.1 ha)).2.2.2
  --> k : ∀ a ∈ range MM, sw a < MM ∧ sw (sw a) = a
  exact sum_nbij' sw sw (fun a ha => mem_range.2 (k a ha).1) (fun a ha => mem_range.2 (k a ha).1) (fun a ha => (k a ha).2) (fun a ha => (k a ha).2) fun a ha => by rw [(k a ha).2]; /-> a : ℕ;  ha : a ∈ range MM  ⊢ x a * (kC * y (sw a)) = kC * x a * y (sw a) -/ ring
lemma qr (n A x) : quad n A x = ∑ a ∈ range n, x a*∑ b ∈ range n, x b*A a b := by
  simp only [mul_sum]; exact sum_congr rfl fun _ _ => sum_congr rfl fun _ _ => by ring
lemma qcj (h : Blk.Facts) (A x) : quad MM (cj A) x = quad MM A (TT x) := by
  rw [qr _ A]; simp only [← TTs h]
  --> ⊢ quad MM (cj A) x = ∑ a ∈ range MM, x a * TT (fun a => ∑ a_1 ∈ range MM, x a_1 * TT (A a) a_1) a
  simp only [TT, mul_sum, ← sum_add_distrib]; /-> ⊢ quad MM (cj A) x = ∑ x_1 ∈ range MM, ∑ i ∈ range MM, x x_1 * (kA x_1 * (x i * (kA i * A x_1 i + kC * A x_1 (sw i))) + kC * (x i * (kA i * A (sw x_1) i + kC * A (sw x_1) (sw i)))) -/ exact sum_congr rfl fun _ _ => sum_congr rfl fun _ _ => by unfold cj; /-> x✝³ : ℕ;  x✝² : x✝³ ∈ range MM;  x✝¹ : ℕ;  x✝ : x✝¹ ∈ range MM  ⊢ x x✝³ * (kA x✝³ * (kA x✝¹ * A x✝³ x✝¹ + kC * A x✝³ (sw x✝¹)) + kC * (kA x✝¹ * A (sw x✝³) x✝¹ + kC * A (sw x✝³) (sw x✝¹))) * x x✝¹ = x x✝³ * (kA x✝³ * (x x✝¹ * (kA x✝¹ * A x✝³ x✝¹ + kC * A x✝³ (sw x✝¹))) + kC * (x x✝¹ * (kA x✝¹ * A (sw x✝³) x✝¹ + kC * A (sw x✝³) (sw x✝¹)))) -/ ring
lemma sblk (h : Blk.Facts) (f : ℕ → ℝ) : ∑ a ∈ range MM, f a = ∑ k ∈ range 4, ∑ i ∈ range (kN k), f (kI k i) := by
  rw [sum_sigma']
  --> ⊢ ∑ a ∈ range MM, f a = ∑ x ∈ (range 4).sigma fun k => range (kN k), f (kI x.fst x.snd)
  refine sum_nbij' (fun a => ⟨kB a,kP a⟩) (fun x => kI x.1 x.2) ?_ ?_ ?_ ?_ ?_ <;> intro a ha <;> simp only [mem_range, mem_sigma] at ha
  --> a : ℕ;  ha : a < MM  ⊢ ⟨kB a, kP a⟩ ∈ (range 4).sigma fun k => range (kN k)
  · simp [h.1 a ha]
  --> a : (_ : ℕ) × ℕ;  ha : a.fst < 4 ∧ a.snd < kN a.fst  ⊢ kI a.fst a.snd ∈ range MM
  · simp [h.2.1 _ ha.1 _ ha.2]
  --> a : ℕ;  ha : a < MM  ⊢ kI ⟨kB a, kP a⟩.fst ⟨kB a, kP a⟩.snd = a
  · simp [h.1 a ha]
  --> a : (_ : ℕ) × ℕ;  ha : a.fst < 4 ∧ a.snd < kN a.fst  ⊢ ⟨kB (kI a.fst a.snd), kP (kI a.fst a.snd)⟩ = a
  · simp [h.2.1 _ ha.1 _ ha.2]
  --> a : ℕ;  ha : a < MM  ⊢ f a = f (kI ⟨kB a, kP a⟩.fst ⟨kB a, kP a⟩.snd)
  · simp [h.1 a ha]
lemma qblk (h : Blk.Facts) (A : ℕ → ℕ → ℕ → ℝ) (x) : quad MM (fun a b => if kB a=kB b then A (kB a) (kP a) (kP b) else 0) x = ∑ k ∈ range 4, quad (kN k) (A k) fun i => x (kI k i) := by
  simp only [quad, sblk h]
  --> ⊢ ∑ k ∈ range 4, ∑ i ∈ range (kN k), ∑ k_1 ∈ range 4, ∑ i_1 ∈ range (kN k_1), (x (kI k i) * if kB (kI k i) = kB (kI k_1 i_1) then A (kB (kI k i)) (kP (kI k i)) (kP (kI k_1 i_1)) else 0) * x (kI k_1 i_1) = ∑ k ∈ range 4, ∑ x_1 ∈ range (kN k), ∑ x_2 ∈ range (kN k), x (kI k x_1) * A k x_1 x_2 * x (kI k x_2)
  have z {k i} (a : k ∈ range 4) (b : i ∈ range (kN k)) := h.2.1 k (mem_range.1 a) i (mem_range.1 b)
  --> z : ∀ {k i : ℕ}, k ∈ range 4 → i ∈ range (kN k) → kI k i < MM ∧ kB (kI k i) = k ∧ kP (kI k i) = i
  refine sum_congr rfl fun k hk => sum_congr rfl fun i hi => ?_
  --> k : ℕ;  hk : k ∈ range 4;  i : ℕ;  hi : i ∈ range (kN k)
  --> ⊢ … = ∑ x_1 ∈ range (kN k), x (kI k i) * A k i x_1 * x (kI k x_1)
  rw [sum_eq_single_of_mem k hk fun l hl n => sum_eq_zero fun j hj => by simp [z hk hi, z hl hj, n.symm]]
  --> ⊢ ∑ x_1 ∈ range (kN k), (x (kI k i) * if kB (kI k i) = kB (kI k x_1) then A (kB (kI k i)) (kP (kI k i)) (kP (kI k x_1)) else 0) * x (kI k x_1) = …
  exact sum_congr rfl fun j hj => by simp [z hk hi, z hk hj]
lemma tri (n) (A : ℕ → ℕ → ℝ) (x) (h : ∀ i ∈ range n, ∀ j ∈ range n, A i j = A j i) : quad n (fun i j => if i < j then 0 else (if i=j then 1 else 2)*A i j) x = quad n A x := …  -- left out, as it's much like another proof
lemma bsy (k) : ∀ i ∈ range (kN k), ∀ j ∈ range (kN k), ∑ l ∈ range (kN k), bU k i l*bX k j l = ∑ l ∈ range (kN k), bU k j l*bX k i l := by
  intro i hi j hj
  --> i : ℕ;  hi : i ∈ range (kN k);  j : ℕ;  hj : j ∈ range (kN k)
  have w (a b) : bW k a b = bW k b a := by simp only [bW, dl, max_comm a b, min_comm a b, eq_comm (a:=a), and_comm]
  have X (j) (hj : j ∈ range (kN k)) (l) (hl : l ∈ range (kN k)) : bX k j l = ∑ m ∈ range (kN k), bW k l m*bU k j m := if_pos ⟨mem_range.1 hl, mem_range.1 hj⟩
  simp +contextual only [X i hi, X j hj, mul_sum]; rw [sum_comm]
  --> ⊢ ∑ y ∈ range (kN k), ∑ x ∈ range (kN k), bU k i x * (bW k x y * bU k j y) = ∑ x ∈ range (kN k), ∑ i_1 ∈ range (kN k), bU k j x * (bW k x i_1 * bU k i i_1)
  exact sum_congr rfl fun a _ => sum_congr rfl fun b _ => by rw [w a b]; /-> a : ℕ;  x✝¹ : a ∈ range (kN k);  b : ℕ;  x✝ : b ∈ range (kN k)  ⊢ bU k i b * (bW k b a * bU k j a) = bU k j a * (bW k b a * bU k i b) -/ ring
lemma baz (h : Blk.Facts) (y : ℕ → ℝ) (w) (H : ∀ c, 2*∑ a ∈ range MM, c a*y a-quad MM U0 c ≤ w) : quad MM W2 y ≤ w := by
  obtain ⟨-,k2,-,d1,d2,P,-⟩ := id h
  --> k2 : ∀ b < 4, ∀ i < kN b, kI b i < MM ∧ kB (kI b i) = b ∧ kP (kI b i) = i
  --> d1 : ∀ a < MM, ∑ b ∈ range MM, (|r1 a b| + |r1 b a|) / 2 ≤ 2 * r1 a a
  --> d2 : ∀ a < MM, ∑ b ∈ range MM, (|r2 a b| + |r2 b a|) / 2 ≤ 2 * r2 a a
  --> P : ∀ k < 4, (psd (kN k) fun i j => bU k i j - if i = j then 1e-3 else 0) ∧ psd (kN k) fun i j => bU k i j - if i < j then 0 else (if i = j then 1 else 2) * ∑ l ∈ range (kN k), bU k i l * bX k j l
  have E (k) (hk : k<4) := surj (by norm_num) (P k hk).1 fun i => TT y (kI k i)
  --> E : ∀ k < 4, ∃ c, ∀ j < kN k, ∑ i ∈ range (kN k), c i * bU k i j = TT y (kI k j)
  choose! c hc using E
  --> c : ℕ → ℕ → ℝ;  hc : ∀ k < 4, ∀ j < kN k, ∑ i ∈ range (kN k), c k i * bU k i j = TT y (kI k j)
  let x (a) := c (kB a) (kP a)
  have a := quad_le (A := cj U0) (B := fun a b => if kB a=kB b then bU (kB a) (kP a) (kP b) else 0) (psd_of_dominant d1) x
  --> a : quad MM (cj U0) x ≤ quad MM (fun a b => if kB a = kB b then bU (kB a) (kP a) (kP b) else 0) x
  have b := quad_le (A := W2) (B := cj fun a b => if kB a=kB b then bW (kB a) (kP a) (kP b) else 0) (psd_of_dominant d2) y
  --> b : quad MM W2 y ≤ quad MM (cj fun a b => if kB a = kB b then bW (kB a) (kP a) (kP b) else 0) y
  rw [qcj h, qblk h] at a b
  --> a : quad MM U0 (TT x) ≤ ∑ k ∈ range 4, quad (kN k) (bU k) fun i => x (kI k i)
  --> b : quad MM W2 y ≤ ∑ k ∈ range 4, quad (kN k) (bW k) fun i => TT y (kI k i)
  have e := H (TT x)
  --> e : 2 * ∑ a ∈ range MM, TT x a * y a - quad MM U0 (TT x) ≤ w
  rw [← TTs h, sblk h] at e
  --> e : 2 * ∑ k ∈ range 4, ∑ i ∈ range (kN k), x (kI k i) * TT y (kI k i) - quad MM U0 (TT x) ≤ w
  have : ∑ k ∈ range 4, ((quad (kN k) (bW k) fun i => TT y (kI k i))+quad (kN k) (bU k) fun i => x (kI k i)) ≤ ∑ k ∈ range 4, 2*∑ i ∈ range (kN k), x (kI k i)*TT y (kI k i) := by
    refine sum_le_sum fun k hk => ?_
    --> k : ℕ;  hk : k ∈ range 4
    --> ⊢ ((quad (kN k) (bW k) fun i => TT y (kI k i)) + quad (kN k) (bU k) fun i => x (kI k i)) ≤ 2 * ∑ i ∈ range (kN k), x (kI k i) * TT y (kI k i)
    rw [mem_range] at hk
    --> hk : k < 4
    have r (j) (hj : j ∈ range (kN k)) : TT y (kI k j) = ∑ i ∈ range (kN k), x (kI k i)*bU k i j := by
      rw [← hc k hk j (mem_range.1 hj)]; /-> ⊢ ∑ i ∈ range (kN k), c k i * bU k i j = ∑ i ∈ range (kN k), x (kI k i) * bU k i j -/ exact sum_congr rfl fun i hi => by simp only [x, k2 k hk i (mem_range.1 hi)]
    have u : ∑ i ∈ range (kN k), x (kI k i)*TT y (kI k i) = quad (kN k) (bU k) fun i => x (kI k i) := by
      rw [quad, sum_comm]; /-> ⊢ … = ∑ y ∈ range (kN k), ∑ x_1 ∈ range (kN k), x (kI k x_1) * bU k x_1 y * x (kI k y) -/ exact sum_congr rfl fun j hj => by rw [r j hj, mul_comm, sum_mul]
    rw [u, two_mul, add_le_add_iff_right]
    --> ⊢ (quad (kN k) (bW k) fun i => TT y (kI k i)) ≤ quad (kN k) (bU k) fun i => x (kI k i)
    refine le_trans (le_of_eq ?_) (quad_le (P k hk).2 _)
    --> ⊢ … = quad (kN k) (fun i j => if i < j then 0 else (if i = j then 1 else 2) * ∑ l ∈ range (kN k), bU k i l * bX k j l) fun i => x (kI k i)
    rw [tri _ _ _ (bsy k)]
    --> ⊢ … = quad (kN k) (fun i j => …) fun i => x (kI k i)
    trans quad (kN k) (bW k) fun j => ∑ i ∈ range (kN k), x (kI k i)*bU k i j
    --> ⊢ … = quad (kN k) (bW k) fun j => ∑ i ∈ range (kN k), x (kI k i) * bU k i j
    · exact sum_congr rfl fun i hi => sum_congr rfl fun j hj => by simp only [r i hi, r j hj]
    --> ⊢ (quad (kN k) (bW k) fun j => ∑ i ∈ range (kN k), x (kI k i) * bU k i j) = …
    rw [quad_conj]; refine sum_congr rfl fun i hi => sum_congr rfl fun j hj => ?_
    --> i : ℕ;  hi : i ∈ range (kN k);  j : ℕ;  hj : j ∈ range (kN k)
    --> ⊢ (x (kI k i) * ∑ i_1 ∈ range (kN k), ∑ j_1 ∈ range (kN k), bU k i i_1 * bW k i_1 j_1 * bU k j j_1) * x (kI k j) = (fun i => x (kI k i)) i * … i j * (fun i => x (kI k i)) j
    congr 2; refine sum_congr rfl fun l hl => ?_
    --> l : ℕ;  hl : l ∈ range (kN k)
    --> ⊢ ∑ j_1 ∈ range (kN k), bU k i l * bW k l j_1 * bU k j j_1 = bU k i l * bX k j l
    rw [bX, if_pos ⟨mem_range.1 hl, mem_range.1 hj⟩]; /-> ⊢ … = bU k i l * ∑ l_1 ∈ range (kN k), bW k l l_1 * bU k j l_1 -/ simp only [mul_sum, mul_assoc]
  rw [sum_add_distrib, ← mul_sum] at this; /-> this : ((∑ x ∈ range 4, quad (kN x) (bW x) fun i => TT y (kI x i)) + ∑ x_1 ∈ range 4, quad (kN x_1) (bU x_1) fun i => x (kI x_1 i)) ≤ 2 * ∑ i ∈ range 4, ∑ i_1 ∈ range (kN i), x (kI i i_1) * TT y (kI i i_1) -/ linarith
lemma gz_psd (k) : psd MM (gz k) := by
  have s (a b) : gr k a b = gr k b a := by simp only [gr, eq_comm (a := fB k a), min_comm, mul_comm]
  have e (a b) : gz k a b = gr k a b := by rw [gz, Numerics.gt, if_pos min_le_max]; /-> ⊢ gr k (max a b) (min a b) = gr k a b -/ rcases le_total a b with l|l <;> simp [l, s a b]
  refine psd_congr (psd_gram MM ((range MM).image (fB k) ×ˢ range ((range MM).sup (fN k))) fun a z => if fB k a=z.1 ∧ z.2<fN k a then fS k a*fL (fO k a+z.2) else 0) fun a ha b _ => ?_
  --> a : ℕ;  ha : a < MM;  b : ℕ;  x✝ : b < MM
  --> ⊢ (∑ a_1 ∈ image (fB k) (range MM) ×ˢ range ((range MM).sup (fN k)), (if fB k a = a_1.1 ∧ a_1.2 < fN k a then fS k a * fL (fO k a + a_1.2) else 0) * if fB k b = a_1.1 ∧ a_1.2 < fN k b then fS k b * fL (fO k b + a_1.2) else 0) = gz k a b
  rw [e, sum_product, sum_eq_single_of_mem (fB k a) (mem_image_of_mem _ (mem_range.2 ha)) fun _ _ n => by simp [n.symm]]
  --> ⊢ (∑ y ∈ range ((range MM).sup (fN k)), (if fB k a = (fB k a, y).1 ∧ (fB k a, y).2 < fN k a then fS k a * fL (fO k a + (fB k a, y).2) else 0) * if fB k b = (fB k a, y).1 ∧ (fB k a, y).2 < fN k b then fS k b * fL (fO k b + (fB k a, y).2) else 0) = gr k a b
  by_cases q : fB k a=fB k b
  --> q : fB k a = fB k b
  · rw [← sum_subset (range_mono ((min_le_left _ (fN k b)).trans (le_sup (f := fN k) (mem_range.2 ha))))]
    --> ⊢ (∑ x ∈ range (min (fN k a) (fN k b)), (if fB k a = (fB k a, x).1 ∧ (fB k a, x).2 < fN k a then fS k a * fL (fO k a + (fB k a, x).2) else 0) * if fB k b = (fB k a, x).1 ∧ (fB k a, x).2 < fN k b then fS k b * fL (fO k b + (fB k a, x).2) else 0) = gr k a b
    · simp only [gr, if_pos q, mul_sum]; refine sum_congr rfl fun i hi => ?_
      --> i : ℕ;  hi : i ∈ range (min (fN k a) (fN k b))
      --> ⊢ ((if True ∧ i < fN k a then fS k a * fL (fO k a + i) else 0) * if fB k b = fB k a ∧ i < fN k b then fS k b * fL (fO k b + i) else 0) = fS k a * fS k b * (fL (fO k a + i) * fL (fO k b + i))
      simp at hi; simp [hi,q]; /-> hi : i < fN k a ∧ i < fN k b  ⊢ fS k a * fL (fO k a + i) * (fS k b * fL (fO k b + i)) = fS k a * fS k b * (fL (fO k a + i) * fL (fO k b + i)) -/ ring
    --> ⊢ ∀ x ∈ range ((range MM).sup (fN k)), x ∉ range (min (fN k a) (fN k b)) → ((if fB k a = (fB k a, x).1 ∧ (fB k a, x).2 < fN k a then fS k a * fL (fO k a + (fB k a, x).2) else 0) * if fB k b = (fB k a, x).1 ∧ (fB k a, x).2 < fN k b then fS k b * fL (fO k b + (fB k a, x).2) else 0) = 0
    · intro i _ hi; rw [mem_range] at hi; dsimp only; /-> i : ℕ;  a✝ : i ∈ range ((range MM).sup (fN k));  hi : ¬i < min (fN k a) (fN k b)  ⊢ ((if fB k a = fB k a ∧ i < fN k a then fS k a * fL (fO k a + i) else 0) * if fB k b = fB k a ∧ i < fN k b then fS k b * fL (fO k b + i) else 0) = 0 -/ split_ifs <;> first | omega | simp
  --> q : ¬fB k a = fB k b
  · simp [gr,q,Ne.symm q]
lemma flat (f : ℕ → ℝ) : ∑ a ∈ range MM, f a = ∑ p ∈ range (nM 0), ∑ q ∈ range (nM 0), f (ix p q) := by
  rw [← sum_range_div_mod]; simp only [ix, Nat.div_add_mod']; /-> ⊢ ∑ a ∈ range MM, f a = ∑ a ∈ range (nM 0 * nM 0), f a -/ rfl
lemma toPos {A} (h : psd MM A) : Pos (nM 0) fun p q r s => A (ix p q) (ix r s) := fun v => by
  --> ⊢ 0 ≤ S4 (nM 0) fun p q r s => (fun p q r s => A (ix p q) (ix r s)) p q r s * inner ℝ (v p q) (v r s)
  simp only [S4, ← sum_range_div_mod (nM 0) (nM 0), ix, Nat.div_add_mod']; /-> ⊢ 0 ≤ ∑ x ∈ range (nM 0 * nM 0), ∑ x_1 ∈ range (nM 0 * nM 0), A x x_1 * inner ℝ (v (x / nM 0) (x % nM 0)) (v (x_1 / nM 0) (x_1 % nM 0)) -/ exact Fock.sum_inner_nonneg h _
lemma pm3 (s : Finset ℕ) (f : ℕ → ℕ → ℕ → ℝ) : ∑ a ∈ s, ∑ b ∈ s, ∑ c ∈ s, f a b c = ∑ c ∈ s, ∑ a ∈ s, ∑ b ∈ s, f a b c := (sum_congr rfl fun _ _ => sum_comm).trans sum_comm
lemma pm4 (s : Finset ℕ) (f : ℕ → ℕ → ℕ → ℕ → ℝ) : ∑ a ∈ s, ∑ b ∈ s, ∑ c ∈ s, ∑ d ∈ s, f a b c d = ∑ d ∈ s, ∑ a ∈ s, ∑ b ∈ s, ∑ c ∈ s, f a b c d := (sum_congr rfl fun _ _ => pm3 ..).trans sum_comm
lemma pf (M) (f : ℕ → ℕ → ℕ → ℕ → ℝ) : S4 M f = S4 M fun p q r s => f q p r s := sum_comm
lemma pg (M) (f : ℕ → ℕ → ℕ → ℕ → ℝ) : S4 M f = S4 M fun p q r s => f p r q s := sum_congr rfl fun _ _ => sum_comm
lemma ph (M) (f : ℕ → ℕ → ℕ → ℕ → ℝ) : S4 M f = S4 M fun p q r s => f p q s r := sum_congr rfl fun _ _ => sum_congr rfl fun _ _ => sum_comm
lemma Sa (M) (f g : ℕ → ℕ → ℕ → ℕ → ℝ) : S4 M (fun p q r s => f p q r s+g p q r s) = S4 M f+S4 M g := by simp only [S4, sum_add_distrib]
lemma Sb (M) (f g : ℕ → ℕ → ℕ → ℕ → ℝ) : S4 M (fun p q r s => f p q r s-g p q r s) = S4 M f-S4 M g := by simp only [S4, sum_sub_distrib]
lemma Sc (M c) (f : ℕ → ℕ → ℕ → ℕ → ℝ) : S4 M (fun p q r s => f p q r s*c) = S4 M f*c := by simp only [S4, sum_mul]
open SpinOrbitals in
set_option maxHeartbeats 1000000 in
lemma sdp (h : Blk.Facts) (m : SpinOrbitals (·%2) (spinCount 6 3)) :
    0 ≤ C0+30*fY+S2 (nM 0) (fun p q => hP p q*ga m p q)+S4 (nM 0) fun p q r s => W1 p q r s*Ga m p q r s := by
  have a := cQ m (Z := ZQ) (toPos (A := cj (gz 0)) fun x => (gz_psd 0 _).trans_eq (qcj h _ x).symm)
  --> a : 0 ≤ S4 (nM 0) fun p q r s => ZQ p q r s * (δ p r * δ q s * 4 - δ p s * δ q r * 2 - δ p r * ga m s q * 2 - δ q s * ga m r p * 2 + δ p s * ga m r q + δ q r * ga m s p + Ga m r s p q)
  have b := cG1 m (Z := Z1) (toPos (gz_psd 1)) zm
  --> b : 0 ≤ S4 (nM 0) fun p q r s => Z1 p q r s * (δ q s * ga m p r + Ga m p s q r - zm r s * ga m p q - zm p q * ga m r s + zm p q * zm r s)
  have c := cG3 m (Z := Z3) (toPos (gz_psd 2))
  --> c : 0 ≤ S4 (nM 0) fun p q r s => Z3 p q r s * (δ q s * ga m p r * 3 - Ga m p s r q * 2 - Ga m p s q r)
  have d := cC m (Y := ZC) (psd_gram (nM 0) _ fC) fun p q => by simp only [ZC, mul_comm]
  --> d : 0 ≤ S2 (nM 0) fun p q => ZC p q * (ga m p q * 5 - ∑ r ∈ range (nM 0), Ga m p r q r)
  have e := mul_nonneg h.2.2.1.1 (cN2 m (nM 0))
  --> e : 0 ≤ fY * (30 - 10 * ∑ p ∈ range (nM 0), ga m p p + S2 (nM 0) fun p q => Ga m p q p q)
  have f := cg m h.2.2.1.2
  --> f : 0 ≤ S2 (nM 0) fun p q => (hP p q - H0 p q) * ga m p q
  simp only [mul_add, mul_sub, ← mul_assoc, Sa, Sb, Sc] at a b c
  --> a : 0 ≤ (((S4 (nM 0) fun p q r s => ZQ p q r s * δ p r * δ q s) * 4 - (S4 (nM 0) fun p q r s => ZQ p q r s * δ p s * δ q r) * 2 - (S4 (nM 0) fun p q r s => ZQ p q r s * δ p r * ga m s q) * 2 - (S4 (nM 0) fun p q r s => ZQ p q r s * δ q s * ga m r p) * 2 + S4 (nM 0) fun p q r s => ZQ p q r s * δ p s * ga m r q) + S4 (nM 0) fun p q r s => ZQ p q r s * δ q r * ga m s p) + S4 (nM 0) fun p q r s => ZQ p q r s * Ga m r s p q
  --> b : 0 ≤ ((((S4 (nM 0) fun p q r s => Z1 p q r s * δ q s * ga m p r) + S4 (nM 0) fun p q r s => Z1 p q r s * Ga m p s q r) - S4 (nM 0) fun p q r s => Z1 p q r s * zm r s * ga m p q) - S4 (nM 0) fun p q r s => Z1 p q r s * zm p q * ga m r s) + S4 (nM 0) fun p q r s => Z1 p q r s * zm p q * zm r s
  --> c : 0 ≤ (S4 (nM 0) fun p q r s => Z3 p q r s * δ q s * ga m p r) * 3 - (S4 (nM 0) fun p q r s => Z3 p q r s * Ga m p s r q) * 2 - S4 (nM 0) fun p q r s => Z3 p q r s * Ga m p s q r
  have t0 : S4 (nM 0) (fun p q r s => ZQ p q r s*δ p r*ga m s q) = S4 (nM 0) (fun p q r s => ZQ r q s p*δ r s*ga m p q) := by conv_lhs => rw [pf,ph,pg,pf]
  have t1 : S4 (nM 0) (fun p q r s => ZQ p q r s*δ q s*ga m r p) = S4 (nM 0) (fun p q r s => ZQ q r p s*δ r s*ga m p q) := by conv_lhs => rw [pg,pf]
  have t2 : S4 (nM 0) (fun p q r s => ZQ p q r s*δ p s*ga m r q) = S4 (nM 0) (fun p q r s => ZQ r q p s*δ r s*ga m p q) := by conv_lhs => rw [pf,pg,pf]
  have t3 : S4 (nM 0) (fun p q r s => ZQ p q r s*δ q r*ga m s p) = S4 (nM 0) (fun p q r s => ZQ q r s p*δ r s*ga m p q) := by conv_lhs => rw [ph,pg,pf]
  have t4 : S4 (nM 0) (fun p q r s => Z1 p q r s*δ q s*ga m p r) = S4 (nM 0) (fun p q r s => Z1 p r q s*δ r s*ga m p q) := by conv_lhs => rw [pg]
  have t5 : S4 (nM 0) (fun p q r s => Z3 p q r s*δ q s*ga m p r) = S4 (nM 0) (fun p q r s => Z3 p r q s*δ r s*ga m p q) := by conv_lhs => rw [pg]
  have t7 : S4 (nM 0) (fun p q r s => Z1 p q r s*zm p q*ga m r s) = S4 (nM 0) (fun p q r s => Z1 r s p q*zm r s*ga m p q) := by conv_lhs => rw [pg,ph,pf,pg]
  have t8 : S4 (nM 0) (fun p q r s => ZQ p q r s*Ga m r s p q) = S4 (nM 0) (fun p q r s => ZQ r s p q*Ga m p q r s) := by conv_lhs => rw [pg,ph,pf,pg]
  have t9 : S4 (nM 0) (fun p q r s => Z1 p q r s*Ga m p s q r) = S4 (nM 0) (fun p q r s => Z1 p r s q*Ga m p q r s) := by conv_lhs => rw [ph,pg]
  have t10 : S4 (nM 0) (fun p q r s => Z3 p q r s*Ga m p s r q) = S4 (nM 0) (fun p q r s => Z3 p s r q*Ga m p q r s) := by conv_lhs => rw [pg,ph,pg]
  have t11 : S4 (nM 0) (fun p q r s => Z3 p q r s*Ga m p s q r) = S4 (nM 0) (fun p q r s => Z3 p r s q*Ga m p q r s) := by conv_lhs => rw [ph,pg]
  have t12 : S4 (nM 0) (fun p q r s => W0 q p s r*Ga m q p s r) = S4 (nM 0) (fun p q r s => W0 p q r s*Ga m p q r s) := by conv_lhs => rw [pf,ph]
  have w1 : S4 (nM 0) (fun p q r s => W1 p q r s*Ga m p q r s)*2 = S4 (nM 0) (fun p q r s => W0 p q r s*Ga m p q r s)+S4 (nM 0) (fun p q r s => W0 q p s r*Ga m q p s r) := by
    rw [← Sa, ← Sc]; /-> ⊢ (S4 (nM 0) fun p q r s => W1 p q r s * Ga m p q r s * 2) = S4 (nM 0) fun p q r s => W0 p q r s * Ga m p q r s + W0 q p s r * Ga m q p s r -/ exact S4c fun p q r s => by rw [Ga_sw m p q, W1]; /-> p q r s : ℕ  ⊢ (W0 p q r s + W0 q p s r) / 2 * Ga m p q r s * 2 = W0 p q r s * Ga m p q r s + W0 q p s r * Ga m p q r s -/ ring
  have w0 : S4 (nM 0) (fun p q r s => W0 p q r s*Ga m p q r s) = S4 (nM 0) fun p q r s => ZQ r s p q*Ga m p q r s+Z1 p r s q*Ga m p q r s-Z3 p s r q*Ga m p q r s-Z3 p r s q*Ga m p q r s*(1/2)-δ q s*ZC p r*Ga m p q r s+δ p r*δ q s*Ga m p q r s*fY := S4c fun p q r s => by simp only [W0, dl, δ]; push_cast; ring
  simp only [Sa,Sb,Sc] at w0
  --> w0 : … = ((((S4 (nM 0) fun p q r s => ZQ r s p q * Ga m p q r s) + S4 (nM 0) fun p q r s => Z1 p r s q * Ga m p q r s) - S4 (nM 0) fun p q r s => Z3 p s r q * Ga m p q r s) - (S4 (nM 0) fun p q r s => Z3 p r s q * Ga m p q r s) * (1 / 2) - S4 (nM 0) fun p q r s => δ q s * ZC p r * Ga m p q r s) + (S4 (nM 0) fun p q r s => δ p r * δ q s * Ga m p q r s) * fY
  have w2 : S4 (nM 0) (fun p q r s => δ p r*δ q s*Ga m p q r s) = S2 (nM 0) fun p q => Ga m p q p q := by simp +contextual only [S4,S2,δ,mul_ite,ite_mul,mul_one,one_mul,mul_zero,zero_mul,sum_ite_irrel,sum_const_zero,sum_ite_eq,sum_ite_eq',if_true]
  have w3 : S4 (nM 0) (fun p q r s => δ q s*ZC p r*Ga m p q r s) = S2 (nM 0) fun p q => ZC p q*∑ r ∈ range (nM 0), Ga m p r q r := by rw [pg]; simp only [mul_sum]; /-> ⊢ (S4 (nM 0) fun p q r s => δ r s * ZC p q * Ga m p r q s) = S2 (nM 0) fun p q => ∑ i ∈ range (nM 0), ZC p q * Ga m p i q i -/ simp +contextual only [S4,S2,δ,mul_ite,ite_mul,mul_one,one_mul,mul_zero,zero_mul,sum_ite_irrel,sum_const_zero,sum_ite_eq,sum_ite_eq',if_true]
  rw [w2,w3] at w0
  --> w0 : … = (… - S2 (nM 0) fun p q => ZC p q * ∑ r ∈ range (nM 0), Ga m p r q r) + (S2 (nM 0) fun p q => Ga m p q p q) * fY
  have c0 : C0 = S4 (nM 0) (fun p q r s => ZQ p q r s*δ p r*δ q s)*4-S4 (nM 0) (fun p q r s => ZQ p q r s*δ p s*δ q r)*2+S4 (nM 0) (fun p q r s => Z1 p q r s*zm p q*zm r s) := by
    simp +contextual only [S4,S2,δ,mul_ite,ite_mul,mul_one,one_mul,mul_zero,zero_mul,sum_ite_irrel,sum_const_zero,sum_ite_eq,sum_ite_eq',if_true]; simp only [C0, sum_sub_distrib, ← mul_sum, mul_assoc]; ring
  have h0 : S2 (nM 0) (fun p q => H0 p q*ga m p q) = S4 (nM 0) (fun p q r s => ZQ r q s p*δ r s*ga m p q*(-2)+ZQ q r p s*δ r s*ga m p q*(-2)+ZQ r q p s*δ r s*ga m p q*(1)+ZQ q r s p*δ r s*ga m p q*(1)+Z1 p r q s*δ r s*ga m p q*(1)+Z3 p r q s*δ r s*ga m p q*(3/2)+Z1 p q r s*zm r s*ga m p q*(-1)+Z1 r s p q*zm r s*ga m p q*(-1))+S2 (nM 0) (fun p q => ZC p q*(ga m p q*5))-S2 (nM 0) (fun p q => δ p q*ga m p q)*(10*fY) := by
    simp only [S2,S4,sum_mul, ← sum_add_distrib, ← sum_sub_distrib]
    refine sum_congr rfl fun p _ => sum_congr rfl fun q _ => ?_
    --> p : ℕ;  x✝¹ : p ∈ range (nM 0);  q : ℕ;  x✝ : q ∈ range (nM 0)  ⊢ (long)
    simp only [H0, add_mul, sum_add_distrib, sum_sub_distrib, dl]; push_cast; simp +contextual only [S4,S2,δ,mul_ite,ite_mul,mul_one,one_mul,mul_zero,zero_mul,sum_ite_irrel,sum_const_zero,sum_ite_eq,sum_ite_eq',if_true]
    simp only [← sum_mul, ← mul_sum]; split_ifs <;> subst_vars <;> ring
  have h1 : S2 (nM 0) (fun p q => δ p q*ga m p q) = ∑ p ∈ range (nM 0), ga m p p := by simp +contextual only [S4,S2,δ,mul_ite,ite_mul,mul_one,one_mul,mul_zero,zero_mul,sum_ite_irrel,sum_const_zero,sum_ite_eq,sum_ite_eq',if_true]
  simp only [Sa,Sb,Sc,h1] at h0
  simp only [S2, mul_sub, sub_mul, sum_sub_distrib] at d e f h0 w0 ⊢
  --> d : 0 ≤ ∑ x ∈ range (nM 0), ∑ x_1 ∈ range (nM 0), ZC x x_1 * (ga m x x_1 * 5) - ∑ x ∈ range (nM 0), ∑ x_1 ∈ range (nM 0), ZC x x_1 * ∑ r ∈ range (nM 0), Ga m x r x_1 r
  --> e : 0 ≤ fY * (30 - 10 * ∑ p ∈ range (nM 0), ga m p p + ∑ x ∈ range (nM 0), ∑ x_1 ∈ range (nM 0), Ga m x x_1 x x_1)
  --> f : 0 ≤ ∑ x ∈ range (nM 0), ∑ x_1 ∈ range (nM 0), hP x x_1 * ga m x x_1 - ∑ x ∈ range (nM 0), ∑ x_1 ∈ range (nM 0), H0 x x_1 * ga m x x_1
  --> w0 : … = … - ∑ x ∈ range (nM 0), ∑ x_1 ∈ range (nM 0), ZC x x_1 * ∑ r ∈ range (nM 0), Ga m x r x_1 r + (∑ x ∈ range (nM 0), ∑ x_1 ∈ range (nM 0), Ga m x x_1 x x_1) * fY
  --> ⊢ 0 ≤ C0 + 30 * fY + ∑ x ∈ range (nM 0), ∑ x_1 ∈ range (nM 0), hP x x_1 * ga m x x_1 + …
  linarith only [a,b,c,d,e,f,w0,w1,c0,h0,t0,t1,t2,t3,t4,t5,t7,t8,t9,t10,t11,t12]
end My
end
end

-- Module Ker
def Ker.Facts : Prop :=
  (∀ «i» : ℕ, «i» < (1400000 : ℕ) → (((0 : ℝ) < (Numerics.«uu» «i»)) ∧ (((((1 : ℝ) / (Numerics.«uu» «i»)) + ((0.12 : ℝ) * (Real.exp ((-(0.004 : ℝ)) * ((Numerics.«rr» «i») ^ (2 : ℕ)))))) - (0.001 : ℝ)) ≤ ((1 : ℝ) / (Numerics.«rr» («i» + (1 : ℕ))))))) ∧
  (((0 : ℝ) < Numerics.«ue») ∧ (((((1 : ℝ) / Numerics.«ue») + ((0.12 : ℝ) * (Real.exp ((-(0.004 : ℝ)) * ((Numerics.«rr» (1400000 : ℕ)) ^ (2 : ℕ)))))) - (0.001 : ℝ)) ≤ (0 : ℝ))) ∧
  True
section
noncomputable section
namespace My
open QM Real Finset Numerics
lemma um_le {a b r : ℝ} (h : 0 ≤ a) (l : a ≤ r) (m : r ≤ b) : um a b ≤ uf r := by
  have l2 : a^2 ≤ r^2 := by gcongr
  have m2 : r^2 ≤ b^2 := by nlinarith
  trans ∑ j ∈ range uN, ul j (a^2) (b^2) (r^2)
  --> ⊢ um a b ≤ ∑ j ∈ range uN, ul j (a ^ 2) (b ^ 2) (r ^ 2)
  · have e (x) : ∑ j ∈ range uN, ul j (a^2) (b^2) x = ∑ j ∈ range uN, ul j (a^2) (b^2) 0+x*∑ j ∈ range uN, (ul j (a^2) (b^2) 1-ul j (a^2) (b^2) 0) := by
      rw [mul_sum, ← sum_add_distrib]; /-> ⊢ … = ∑ x_1 ∈ range uN, (ul x_1 (a ^ 2) (b ^ 2) 0 + x * (ul x_1 (a ^ 2) (b ^ 2) 1 - ul x_1 (a ^ 2) (b ^ 2) 0)) -/ exact sum_congr rfl fun _ _ => by simp only [ul]; /-> x✝¹ : ℕ;  x✝ : x✝¹ ∈ range uN  ⊢ (long) -/ ring
    rw [um, e (a^2), e (b^2), e (r^2)]
    --> ⊢ min (∑ j ∈ range uN, ul j (a ^ 2) (b ^ 2) 0 + a ^ 2 * ∑ j ∈ range uN, (ul j (a ^ 2) (b ^ 2) 1 - ul j (a ^ 2) (b ^ 2) 0)) (∑ j ∈ range uN, ul j (a ^ 2) (b ^ 2) 0 + b ^ 2 * ∑ j ∈ range uN, (ul j (a ^ 2) (b ^ 2) 1 - ul j (a ^ 2) (b ^ 2) 0)) ≤ ∑ j ∈ range uN, ul j (a ^ 2) (b ^ 2) 0 + r ^ 2 * ∑ j ∈ range uN, (ul j (a ^ 2) (b ^ 2) 1 - ul j (a ^ 2) (b ^ 2) 0)
    generalize ∑ j ∈ range uN, (ul j (a^2) (b^2) 1-ul j (a^2) (b^2) 0) = k
    --> k : ℝ  ⊢ min (… + a ^ 2 * k) (… + b ^ 2 * k) ≤ … + r ^ 2 * k
    rcases le_total 0 k with c|c
    --> c : 0 ≤ k
    · exact min_le_of_left_le (by nlinarith)
    --> c : k ≤ 0
    · exact min_le_of_right_le (by nlinarith)
  --> ⊢ ∑ j ∈ range uN, ul j (a ^ 2) (b ^ 2) (r ^ 2) ≤ uf r
  refine sum_le_sum fun j _ => ?_
  --> j : ℕ;  x✝ : j ∈ range uN  ⊢ ul j (a ^ 2) (b ^ 2) (r ^ 2) ≤ uC j * rexp (-uA j ^ 2 * r ^ 2)
  have x0 : 0 ≤ uA j^2*(r^2-a^2) := mul_nonneg (sq_nonneg _) (by linarith)
  have x1 : uA j^2*(r^2-a^2) ≤ uA j^2*(b^2-a^2) := by gcongr
  simp only [ul]; rw [show -uA j^2*r^2 = -uA j^2*a^2+ -(uA j^2*(r^2-a^2)) by ring, exp_add]
  --> ⊢ uC j * rexp (-uA j ^ 2 * a ^ 2) * (1 - uA j ^ 2 * (r ^ 2 - a ^ 2)) - |uC j| * rexp (-uA j ^ 2 * a ^ 2) * (uA j ^ 2 * (b ^ 2 - a ^ 2)) ^ 2 ≤ uC j * (rexp (-uA j ^ 2 * a ^ 2) * rexp (-(uA j ^ 2 * (r ^ 2 - a ^ 2))))
  generalize uA j^2*(r^2-a^2) = x at *
  --> x : ℝ;  x0 : 0 ≤ x;  x1 : x ≤ uA j ^ 2 * (b ^ 2 - a ^ 2)
  --> ⊢ uC j * rexp (-uA j ^ 2 * a ^ 2) * (1 - x) - … ≤ uC j * (rexp (-uA j ^ 2 * a ^ 2) * rexp (-x))
  generalize uA j^2*(b^2-a^2) = y at *
  --> y : ℝ;  x1 : x ≤ y  ⊢ … - |uC j| * rexp (-uA j ^ 2 * a ^ 2) * y ^ 2 ≤ …
  have A := add_one_le_exp (-x)
  --> A : -x + 1 ≤ rexp (-x)
  have B := mul_le_mul_of_nonneg_left (add_one_le_exp x) (exp_pos (-x)).le
  --> B : rexp (-x) * (x + 1) ≤ rexp (-x) * rexp x
  rw [← exp_add, neg_add_cancel, exp_zero] at B
  --> B : rexp (-x) * (x + 1) ≤ 1
  have C : exp (-x)-(1-x) ≤ y^2 := by nlinarith
  have D : uC j*(1-x)-|uC j| *y^2 ≤ uC j*exp (-x) := by nlinarith [abs_nonneg (uC j), neg_abs_le (uC j)]
  linarith [mul_le_mul_of_nonneg_left D (exp_pos (-uA j^2*a^2)).le]
lemma ker (h : Ker.Facts) {r : ℝ} (hr : 0<r) : 0<uf r ∧ 1/uf r+0.12*exp (-0.004*r^2)-0.001 ≤ 1/r := by
  have p (i) : 0 ≤ rr i := mul_nonneg (by norm_num) (sub_nonneg.2 (one_le_exp (by positivity)))
  have F (i u z) (a : rr i ≤ r) (b : u ≤ uf r) (c : z ≤ 1/r) (d : 0<u ∧ 1/u+0.12*exp (-0.004*rr i^2)-0.001 ≤ z) : 0<uf r ∧ 1/uf r+0.12*exp (-0.004*r^2)-0.001 ≤ 1/r := by
    have : exp (-0.004*r^2) ≤ exp (-0.004*rr i^2) := exp_le_exp.2 (by nlinarith [p i])
    exact ⟨d.1.trans_le b, by linarith [one_div_le_one_div_of_le d.1 b, d.2]⟩
  have G (n) (hn : n ≤ 1400000) (l : r ≤ rr n) : 0<uf r ∧ 1/uf r+0.12*exp (-0.004*r^2)-0.001 ≤ 1/r := by
    induction n with
    --> hn : 0 ≤ 1400000;  l : r ≤ rr 0
    | zero => simp [rr] at l; /-> l : r ≤ 0 -/ linarith
    --> ih : n ≤ 1400000 → r ≤ rr n → 0 < uf r ∧ 1 / uf r + 0.12 * rexp (-4e-3 * r ^ 2) - 1e-3 ≤ 1 / r
    --> hn : n + 1 ≤ 1400000;  l : r ≤ rr (n + 1)
    | succ n ih => exact (le_total r (rr n)).elim (ih (by omega)) fun k => F n _ _ k (um_le (p n) k l) (one_div_le_one_div_of_le hr l) (h.1 n hn)
  refine (le_total r (rr 1400000)).elim (G _ le_rfl) fun k => F _ ue 0 k (sum_le_sum fun j _ => ?_) (by positivity) h.2.1
  --> k : rr 1400000 ≤ r;  j : ℕ;  x✝ : j ∈ range uN
  --> ⊢ (if uA j = 0 then uC j else -(|uC j| * rexp (-uA j ^ 2 * rr 1400000 ^ 2))) ≤ uC j * rexp (-uA j ^ 2 * r ^ 2)
  split_ifs with z
  --> z : uA j = 0  ⊢ uC j ≤ uC j * rexp (-uA j ^ 2 * r ^ 2)
  · simp [z]
  --> z : ¬uA j = 0  ⊢ -(|uC j| * rexp (-uA j ^ 2 * rr 1400000 ^ 2)) ≤ uC j * rexp (-uA j ^ 2 * r ^ 2)
  have : exp (-uA j^2*r^2) ≤ exp (-uA j^2*rr 1400000^2) := by have := p 1400000; simp only [neg_mul]; /-> this : 0 ≤ rr 1400000  ⊢ rexp (-(uA j ^ 2 * r ^ 2)) ≤ rexp (-(uA j ^ 2 * rr 1400000 ^ 2)) -/ gcongr
  nlinarith [abs_nonneg (uC j), neg_abs_le (uC j), exp_pos (-uA j^2*r^2)]
end My
end
end

-- Module Low
def Low.Facts : Prop :=
  (((Numerics.«nB» (0 : ℕ)) ≤ (Numerics.«bN»)) ∧ ((Numerics.«eLo») ≤ ((((((-(6 : ℝ)) * ((0.52411 : ℝ) + (∑ «c» ∈ Finset.range (5 : ℕ), (Numerics.«tD» «c»)))) - (2.4636 : ℝ)) - Numerics.«C0») - ((30 : ℝ) * (Numerics.«fY»))) + (∑ «a» ∈ Finset.range (3 : ℕ), (∑ «b» ∈ Finset.range «a», (((Numerics.«nZ» «a») * (Numerics.«nZ» «b»)) / (Real.sqrt (∑ «k» ∈ Finset.range (3 : ℕ), ((((0.83 : ℝ) * (Numerics.«nX» «a» «k»)) - ((0.83 : ℝ) * (Numerics.«nX» «b» «k»))) ^ (2 : ℕ)))))))))) ∧
  True
section
noncomputable section
namespace My
open QM Real Finset Numerics
def pp (a : ℕ) (y : Config 2) := orb 0 (a/nM 0) (y 0)*orb 0 (a%nM 0) (y 1)
@[fun_prop] lemma rpp (a) : Rapid (pp a) := by
  have x := torb 0 (a/nM 0); have y := torb 0 (a%nM 0); unfold pp
  --> x : Trial (orb 0 (a / nM 0));  y : Trial (orb 0 (a % nM 0))
  --> ⊢ Rapid fun y => orb 0 (a / nM 0) (y 0) * orb 0 (a % nM 0) (y 1)
  generalize orb 0 (a/nM 0) = f at *; generalize orb 0 (a%nM 0) = g at *; /-> f : Space → ℝ;  x : Trial f;  g : Space → ℝ;  y : Trial g  ⊢ Rapid fun y => f (y 0) * g (y 1) -/ fun_prop
def GG (x y : Space) := exp (-0.004*‖x-y‖^2)
def ws (x y : Space) := 1/‖x-y‖-0.12*GG x y+0.001
@[fun_prop] lemma wws {n} (i j : Fin n) : Weight fun x : Config n => ws (x i) (x j) := by unfold ws GG; /-> ⊢ Weight fun x => 1 / ‖x i - x j‖ - 0.12 * rexp (-4e-3 * ‖x i - x j‖ ^ 2) + 1e-3 -/ fun_prop (disch := positivity)
lemma pair (e : Eng.Facts) (b : Blk.Facts) (k : Ker.Facts) {u : Config 2 → ℝ} (hu : Test u) : quad MM W2 (fun a => ∫ y, pp a y*u y) ≤ ∫ y, ws (y 0) (y 1)*u y^2 := by
  refine baz b _ _ fun c => ?_
  --> c : ℕ → ℝ  ⊢ (2 * ∑ a ∈ range MM, c a * ∫ (y : Config 2), pp a y * u y) - quad MM U0 c ≤ …
  have w : Weight fun y : Config 2 => uf ‖y 0-y 1‖ := by unfold uf; /-> ⊢ Weight fun y => ∑ j ∈ range uN, uC j * rexp (-uA j ^ 2 * ‖y 0 - y 1‖ ^ 2) -/ fun_prop (disch := positivity)
  have I {f g} (a : Rapid f) (b : Rapid g) : Integrable fun y : Config 2 => uf ‖y 0-y 1‖*(f y*g y) := (w.mul_rapid (by fun_prop)).integrable
  have U (a) (ha : a ∈ range MM) (b) (hb : b ∈ range MM) : U0 a b = ∫ y, uf ‖y 0-y 1‖*(pp a y*pp b y) := by
    rw [mem_range, MM] at ha hb
    --> ha : a < nM 0 * nM 0;  hb : b < nM 0 * nM 0
    have p : 0<nM 0 := by nlinarith
    rw [U0, zV_eq, eV_eq e (by omega) (Nat.div_lt_of_lt_mul ha) (Nat.div_lt_of_lt_mul hb) (Nat.mod_lt _ p) (Nat.mod_lt _ p)]
    --> ⊢ JJ (kd 0) (orb 0 (a / nM 0) * orb 0 (b / nM 0)) (orb 0 (a % nM 0) * orb 0 (b % nM 0)) = …
    simp only [JJ, ← mul_comm (Kf _ _)]
    --> ⊢ ∫ (x : Space) (y : Space), Kf (kd 0) (x - y) * (… x * … y) = …
    rw [← integral_prod _ (HermiteGaussian.integrable_pair (by simpa using wK (kd 0) 0) (rp (torb ..) (torb ..)) (rp (torb ..) (torb ..))), ← Measure.volume_eq_prod, ← (volume_preserving_finTwoArrow Space).integral_comp']
    --> ⊢ ∫ (x : Fin 2 → Space), Kf (kd 0) ((MeasurableEquiv.finTwoArrow x).1 - (MeasurableEquiv.finTwoArrow x).2) * (… (MeasurableEquiv.finTwoArrow x).1 * … (MeasurableEquiv.finTwoArrow x).2) = …
    congr 1; ext y; simp [Kf,kd,pp,-mul_eq_mul_left_iff]; /-> y : Fin 2 → Space  ⊢ uf ‖y 0 - y 1‖ * (orb 0 (a / nM 0) (y 0) * orb 0 (b / nM 0) (y 0) * (orb 0 (a % nM 0) (y 1) * orb 0 (b % nM 0) (y 1))) = uf ‖y 0 - y 1‖ * (orb 0 (a / nM 0) (y 0) * orb 0 (a % nM 0) (y 1) * (orb 0 (b / nM 0) (y 0) * orb 0 (b % nM 0) (y 1))) -/ ring
  let F (y) := ∑ a ∈ range MM, c a*pp a y
  have hF : Rapid F := by unfold F; /-> ⊢ Rapid fun y => ∑ a ∈ range MM, c a * pp a y -/ fun_prop
  have A : quad MM U0 c = ∫ y, uf ‖y 0-y 1‖*(F y*F y) := by
    have := integral_sum_mul_sum (μ := volume) (u := fun a y => uf ‖y 0-y 1‖*pp a y) (w := pp) (range MM) (range MM) c c fun a _ b _ => by simpa only [mul_assoc] using I (rpp a) (rpp b)
    --> this : ∫ (x : Config 2), (∑ i ∈ range MM, c i * (uf ‖x 0 - x 1‖ * pp i x)) * ∑ j ∈ range MM, c j * pp j x = ∑ i ∈ range MM, ∑ j ∈ range MM, (c i * ∫ (x : Config 2), uf ‖x 0 - x 1‖ * pp i x * pp j x) * c j
    simp only [mul_left_comm (c _) (uf _), ← mul_sum, mul_assoc (uf _)] at this
    --> this : ∫ (x : Config 2), uf ‖x 0 - x 1‖ * ((∑ i ∈ range MM, c i * pp i x) * ∑ j ∈ range MM, c j * pp j x) = ∑ x ∈ range MM, ∑ x_1 ∈ range MM, (c x * ∫ (x_2 : Config 2), uf ‖x_2 0 - x_2 1‖ * (pp x x_2 * pp x_1 x_2)) * c x_1
    exact Eq.trans (sum_congr rfl fun a ha => sum_congr rfl fun b hb => by rw [U a ha b hb]) this.symm
  have B : ∑ a ∈ range MM, c a*∫ y, pp a y*u y = ∫ y, F y*u y := by
    simp only [F, sum_mul, mul_assoc]; rw [integral_finsetSum _ fun _ _ => by fun_prop]; /-> ⊢ ∑ a ∈ range MM, c a * ∫ (y : Config 2), pp a y * u y = ∑ i ∈ range MM, ∫ (a : Config 2), c i * (pp i a * u a) -/ simp only [integral_const_mul]
  rw [A,B, ← integral_const_mul, ← integral_sub (by fun_prop) (I hF hF)]
  --> ⊢ ∫ (a : Config 2), 2 * (F a * u a) - uf ‖a 0 - a 1‖ * (F a * F a) ≤ ∫ (y : Config 2), ws (y 0) (y 1) * u y ^ 2
  refine integral_mono_ae (Integrable.sub (by fun_prop) (I hF hF)) ((wws 0 1).mul_rapid (by fun_prop)).integrable (ae_distinct.mono fun y hy => ?_)
  --> y : Config 2;  hy : ∀ (i j : Fin 2), i ≠ j → y i ≠ y j
  --> ⊢ (fun a => 2 * (F a * u a) - uf ‖a 0 - a 1‖ * (F a * F a)) y ≤ (fun y => ws (y 0) (y 1) * u y ^ 2) y
  obtain ⟨p,q⟩ := ker k (norm_sub_pos_iff.2 (hy 0 1 (by decide)))
  --> p : 0 < uf ‖y 0 - y 1‖
  --> q : 1 / uf ‖y 0 - y 1‖ + 0.12 * rexp (-4e-3 * ‖y 0 - y 1‖ ^ 2) - 1e-3 ≤ 1 / ‖y 0 - y 1‖
  refine le_trans ?_ (mul_le_mul_of_nonneg_right (show 1/uf ‖y 0-y 1‖ ≤ ws (y 0) (y 1) by unfold ws GG; linarith) (sq_nonneg _))
  --> ⊢ (fun a => 2 * (F a * u a) - uf ‖a 0 - a 1‖ * (F a * F a)) y ≤ 1 / uf ‖y 0 - y 1‖ * u y ^ 2
  dsimp only; rw [one_div, le_inv_mul_iff₀ p]; /-> ⊢ uf ‖y 0 - y 1‖ * (2 * (F y * u y) - uf ‖y 0 - y 1‖ * (F y * F y)) ≤ u y ^ 2 -/ nlinarith [sq_nonneg (u y-uf ‖y 0-y 1‖*F y)]
lemma pw (x : Config 6) : ∑ i, VV (x i)+∑ i, ∑ j ∈ Iio i, ws (x i) (x j)-2.4636 ≤ coulomb (dilated 0.83 nuclei) x := by
  obtain ⟨C,v⟩ : ∃ C, ∀ y, VV y = 0.708*GG y C-((dilated 0.83 nuclei).map fun n => n.1/‖y-n.2‖).sum :=
    ⟨pt fun k => 0.83*nX 3 k, fun y => by rw [sumnuc]; simp [VV, sum_range_succ, cZ, Vc, Kf, GG]; /-> y : Space  ⊢ -(nZ 0 * ‖y - pt fun k => 0.83 * nX 0 k‖⁻¹) + -(nZ 1 * ‖y - pt fun k => 0.83 * nX 1 k‖⁻¹) + -(nZ 2 * ‖y - pt fun k => 0.83 * nX 2 k‖⁻¹) + 0.708 * rexp (-(4e-3 * ‖y - pt fun k => 0.83 * nX 3 k‖ ^ 2)) = 0.708 * rexp (-(4e-3 * ‖y - pt fun k => 0.83 * nX 3 k‖ ^ 2)) - (nZ 0 * ‖y - pt fun k => 0.83 * nX 0 k‖⁻¹ + nZ 1 * ‖y - pt fun k => 0.83 * nX 1 k‖⁻¹ + nZ 2 * ‖y - pt fun k => 0.83 * nX 2 k‖⁻¹) -/ ring⟩
  have P : PosKernel GG := posKernel_gaussian (by norm_num)
  have h := P.nonneg 7 ![1,1,1,1,1,1,-5.9] ![x 0,x 1,x 2,x 3,x 4,x 5,C]
  --> h : 0 ≤ ∑ i, ∑ j, ![1, 1, 1, 1, 1, 1, -5.9] i * GG (![x 0, x 1, x 2, x 3, x 4, x 5, C] i) (![x 0, x 1, x 2, x 3, x 4, x 5, C] j) * ![1, 1, 1, 1, 1, 1, -5.9] j
  have d (y) : GG y y = 1 := by simp [GG]
  have s (i j : Fin 6) (_ : i<j) : GG (x i) (x j) = GG (x j) (x i) := P.symm ..
  simp (disch := decide) only [Fin.sum_univ_seven, Matrix.cons_val, d, P.symm C, s 0 1, s 0 2, s 0 3, s 0 4, s 0 5, s 1 2, s 1 3, s 1 4, s 1 5, s 2 3, s 2 4, s 2 5, s 3 4, s 3 5, s 4 5] at h
  simp only [coulomb, v, ws, ← filter_gt_eq_Iio, sum_filter, Fin.sum_univ_six, Fin.reduceLT, if_true, if_false, lt_irrefl]
  linarith
lemma lower (e : Eng.Facts) (p : Pie.Facts) (b : Blk.Facts) (k : Ker.Facts) (l : Low.Facts) : eLo ≤ curve 0.83 := by
  have R := regular_molecule 6 3 (dilated 0.83 nuclei)
  --> R : Regular (molecule 6 3 (dilated 0.83 nuclei))
  refine R.le_groundEnergy_iff_states.2 fun ψ ⟨s1,s2',P,N⟩ => ?_
  --> ψ : (Fin 6 → Space) → ℝ;  x✝ : (molecule 6 3 (dilated 0.83 nuclei)).IsState ψ;  s1 : ContDiff ℝ (↑⊤) ψ
  --> s2' : HasCompactSupport ψ;  P : (molecule 6 3 (dilated 0.83 nuclei)).Allowed ψ
  --> N : ∫ (x : Fin 6 → Space), ψ x ^ 2 = 1  ⊢ eLo ≤ (molecule 6 3 (dilated 0.83 nuclei)).energy ψ
  have T : Test ψ := ⟨s1,s2'⟩
  obtain ⟨m,m1,m2⟩ := exists_spinOrbitals (up:=3) (n := 2*nM 0) (f := fun p => orb 0 (p/2)) (·%2) (by omega) P T.trial.rapid N (fun _ _ => (torb ..).rapid) (psd_congr (A := fun _ _ => 0) (by simp [psd]) fun i hi j hj => by
    --> i : ℕ;  hi : i < 2 * nM 0;  j : ℕ;  hj : j < 2 * nM 0
    --> ⊢ 0 = SpinOrbitals.δ i j - SpinOrbitals.δ (i % 2) (j % 2) * ∫ (y : Space), orb 0 (i / 2) y * orb 0 (j / 2) y
    rw [(orbs e (g:=0) (by omega)).overlap _ (by omega) _ (by omega)]; unfold SpinOrbitals.δ; /-> ⊢ 0 = (if i = j then 1 else 0) - (if i % 2 = j % 2 then 1 else 0) * if i / 2 = j / 2 then 1 else 0 -/ split_ifs <;> first | omega | simp)
  --> m : SpinOrbitals (fun x => x % 2) (spinCount 6 3)
  --> m1 : ∀ p < 2 * nM 0, ∀ q < 2 * nM 0, p % 2 = q % 2 → m.γ p q = spinRdm₁ 3 ψ (p % 2) (orb 0 (p / 2)) (orb 0 (q / 2))
  --> m2 : ∀ p < 2 * nM 0, ∀ q < 2 * nM 0, ∀ r < 2 * nM 0, ∀ s < 2 * nM 0, p % 2 = r % 2 → q % 2 = s % 2 → m.Γ p q r s = spinRdm₂ 3 ψ (p % 2) (q % 2) (orb 0 (p / 2)) (orb 0 (q / 2)) (orb 0 (r / 2)) (orb 0 (s / 2))
  have D {s p} (hs : s ∈ range 2) (hp : p ∈ range (nM 0)) : md s p<2*nM 0 ∧ md s p%2=s ∧ md s p/2=p := by rw [mem_range] at hs hp; unfold md; /-> hs : s < 2;  hp : p < nM 0  ⊢ 2 * p + s < 2 * nM 0 ∧ (2 * p + s) % 2 = s ∧ (2 * p + s) / 2 = p -/ omega
  have O (s) (hs : s ∈ range 2) : spinCount 6 3 s*e0+S2 (nM 0) (fun p q => hP p q*m.γ (md s p) (md s q)) ≤ ∑ i with spin 3 i=s, ((∫ x, gradSqOf i ψ x)/2+∫ x, VV (x i)*ψ x^2) := by
    refine le_trans (le_of_eq ?_) (lift_spin (e := e0) (t := range (nM 0)) (M := fun p q => -hP p q) (f := orb 0) s (by omega) T wVV (fun _ _ => (torb ..).rapid) fun u hu => ?_)
    --> ⊢ … = (↑(spinCount 6 3 s) * e0 * ∫ (x : Config 6), ψ x ^ 2) - ∑ a ∈ range (nM 0), ∑ b ∈ range (nM 0), -hP a b * spinRdm₁ 3 ψ s (orb 0 a) (orb 0 b)
    · simp only [N, mul_one, neg_mul, sum_neg_distrib, sub_neg_eq_add]
      --> ⊢ … = ↑(spinCount 6 3 s) * e0 + ∑ x ∈ range (nM 0), ∑ x_1 ∈ range (nM 0), hP x x_1 * spinRdm₁ 3 ψ s (orb 0 x) (orb 0 x_1)
      refine congrArg _ (sum_congr rfl fun p hp => sum_congr rfl fun q hq => ?_)
      --> p : ℕ;  hp : p ∈ range (nM 0);  q : ℕ;  hq : q ∈ range (nM 0)
      --> ⊢ (fun p q => hP p q * m.γ (md s p) (md s q)) p q = hP p q * spinRdm₁ 3 ψ s (orb 0 p) (orb 0 q)
      dsimp only; /-> ⊢ hP p q * m.γ (md s p) (md s q) = hP p q * spinRdm₁ 3 ψ s (orb 0 p) (orb 0 q) -/ rw [m1] <;> simp only [D hs hp, D hs hq]
    --> u : Space → ℝ;  hu : Test u
    --> ⊢ e0 * ∫ (y : Space), u y ^ 2 ≤ form₁ VV u u + ∑ a ∈ range (nM 0), ∑ b ∈ range (nM 0), -hP a b * ((∫ (y : Space), orb 0 a y * u y) * ∫ (y : Space), orb 0 b y * u y)
    · have := onebody p l.1.1 hu.trial
      --> this : ((e0 * ∫ (r : Space), u r ^ 2) + quad (nM 0) hP fun p => ip (orb 0 p) u) ≤ form₁ VV u u
      simp only [quad, ip, mul_comm _ (hP _ _), mul_assoc] at this
      --> this : (e0 * ∫ (r : Space), u r ^ 2) + ∑ x ∈ range (nM 0), ∑ j ∈ range (nM 0), hP x j * ((∫ (r : Space), orb 0 x r * u r) * ∫ (r : Space), orb 0 j r * u r) ≤ form₁ VV u u
      simp only [neg_mul, sum_neg_distrib]; /-> ⊢ e0 * ∫ (y : Space), u y ^ 2 ≤ form₁ VV u u + -∑ x ∈ range (nM 0), ∑ x_1 ∈ range (nM 0), hP x x_1 * ((∫ (y : Space), orb 0 x y * u y) * ∫ (y : Space), orb 0 x_1 y * u y) -/ linarith
  have W (s) (hs : s ∈ range 2) (t) (ht : t ∈ range 2) : S4 (nM 0) (fun p q r u => W1 p q r u*m.Γ (md s p) (md t q) (md s r) (md t u))*2 ≤ ∑ i with spin 3 i=s, ∑ j with spin 3 j=t ∧ j≠i, ∫ x, ws (x i) (x j)*ψ x^2 := by
    refine le_trans (le_of_eq ?_) (lift_pairs (I := range MM) (M := W2) (f := fun a => orb 0 (a/nM 0)) (g := fun a => orb 0 (a%nM 0)) s t P T (wws 0 1) (fun _ _ => ⟨(torb ..).rapid,(torb ..).rapid⟩) fun u hu _ => ?_)
    --> ⊢ … = ∑ a ∈ range MM, ∑ b ∈ range MM, W2 a b * spinRdm₂ 3 ψ s t (orb 0 (a / nM 0)) (orb 0 (a % nM 0)) (orb 0 (b / nM 0)) (orb 0 (b % nM 0))
    · trans S4 (nM 0) fun p q r u => 2*W1 p q r u*spinRdm₂ 3 ψ s t (orb 0 p) (orb 0 q) (orb 0 r) (orb 0 u)
      --> ⊢ … = S4 (nM 0) fun p q r u => 2 * W1 p q r u * spinRdm₂ 3 ψ s t (orb 0 p) (orb 0 q) (orb 0 r) (orb 0 u)
      · rw [← Sc]; refine sum_congr rfl fun p hp => sum_congr rfl fun q hq => sum_congr rfl fun r hr => sum_congr rfl fun u hu => ?_
        --> p : ℕ;  hp : p ∈ range (nM 0);  q : ℕ;  hq : q ∈ range (nM 0);  r : ℕ;  hr : r ∈ range (nM 0);  u : ℕ
        --> hu : u ∈ range (nM 0)
        --> ⊢ (fun p q r s_1 => W1 p q r s_1 * m.Γ (md s p) (md t q) (md s r) (md t s_1) * 2) p q r u = (fun p q r u => …) p q r u
        dsimp only; rw [m2] <;> simp only [D hs hp, D ht hq, D hs hr, D ht hu]
        --> ⊢ W1 p q r u * … * 2 = 2 * W1 p q r u * spinRdm₂ 3 ψ s t (orb 0 p) (orb 0 q) (orb 0 r) (orb 0 u)
        ring
      --> ⊢ (S4 (nM 0) fun p q r u => 2 * W1 p q r u * spinRdm₂ 3 ψ s t (orb 0 p) (orb 0 q) (orb 0 r) (orb 0 u)) = …
      · simp only [S4, ← sum_range_div_mod (nM 0) (nM 0)]; /-> ⊢ ∑ p ∈ range (nM 0 * nM 0), ∑ p_1 ∈ range (nM 0 * nM 0), 2 * W1 (p / nM 0) (p % nM 0) (p_1 / nM 0) (p_1 % nM 0) * spinRdm₂ 3 ψ s t (orb 0 (p / nM 0)) (orb 0 (p % nM 0)) (orb 0 (p_1 / nM 0)) (orb 0 (p_1 % nM 0)) = … -/ rfl
    --> u : (Fin 2 → Space) → ℝ;  hu : Test u;  x✝ : s = t → Pauli 2 u
    --> ⊢ ∑ a ∈ range MM, ∑ b ∈ range MM, W2 a b * ((∫ (y : Fin 2 → Space), orb 0 (a / nM 0) (y 0) * orb 0 (a % nM 0) (y 1) * u y) * ∫ (y : Fin 2 → Space), orb 0 (b / nM 0) (y 0) * orb 0 (b % nM 0) (y 1) * u y) ≤ ∫ (y : Config 2), ws (y 0) (y 1) * u y ^ 2
    · simpa only [quad, pp, mul_comm _ (W2 _ _), mul_assoc] using pair e b k hu
  have O' := sum_le_sum O
  --> O' : ∑ i ∈ range 2, (↑(spinCount 6 3 i) * e0 + S2 (nM 0) fun p q => hP p q * m.γ (md i p) (md i q)) ≤ ∑ i ∈ range 2, ∑ i with spin 3 i = i, ((∫ (x : Config 6), gradSqOf i ψ x) / 2 + ∫ (x : Fin 6 → Space), VV (x i) * ψ x ^ 2)
  have W' := sum_le_sum fun s hs => sum_le_sum (W s hs)
  --> W' : ∑ i ∈ range 2, ∑ i_1 ∈ range 2, (S4 (nM 0) fun p q r u => W1 p q r u * m.Γ (md i p) (md i_1 q) (md i r) (md i_1 u)) * 2 ≤ ∑ i ∈ range 2, ∑ i_1 ∈ range 2, ∑ i with spin 3 i = i, ∑ j with spin 3 j = i_1 ∧ j ≠ i, ∫ (x : Fin 6 → Space), ws (x i) (x j) * ψ x ^ 2
  rw [← sum_by_spin] at O'
  --> O' : ∑ i ∈ range 2, (↑(spinCount 6 3 i) * e0 + S2 (nM 0) fun p q => hP p q * m.γ (md i p) (md i q)) ≤ ∑ i, ((∫ (x : Config 6), gradSqOf i ψ x) / 2 + ∫ (x : Fin 6 → Space), VV (x i) * ψ x ^ 2)
  rw [← sum_pairs_by_spin] at W'
  --> W' : … ≤ ∑ i, ∑ j < i, ((∫ (x : Fin 6 → Space), ws (x i) (x j) * ψ x ^ 2) + ∫ (x : Fin 6 → Space), ws (x j) (x i) * ψ x ^ 2)
  have sy (i j) : (∫ x, ws (x i) (x j)*ψ x^2)+(∫ x, ws (x j) (x i)*ψ x^2) = 2*∫ x, ws (x i) (x j)*ψ x^2 := by
    rw [two_mul]; congr 2; ext x; /-> x : Fin 6 → Space  ⊢ ws (x j) (x i) * ψ x ^ 2 = ws (x i) (x j) * ψ x ^ 2 -/ simp only [ws,GG,norm_sub_rev (x i)]
  simp only [sy, ← mul_sum, s2] at W'
  --> W' : (S4 (nM 0) fun p q r u => W1 p q r u * m.Γ (md 0 p) (md 0 q) (md 0 r) (md 0 u)) * 2 + (S4 (nM 0) fun p q r u => W1 p q r u * m.Γ (md 0 p) (md 1 q) (md 0 r) (md 1 u)) * 2 + ((S4 (nM 0) fun p q r u => W1 p q r u * m.Γ (md 1 p) (md 0 q) (md 1 r) (md 0 u)) * 2 + (S4 (nM 0) fun p q r u => W1 p q r u * m.Γ (md 1 p) (md 1 q) (md 1 r) (md 1 u)) * 2) ≤ 2 * ∑ i, ∑ i_1 < i, ∫ (x : Fin 6 → Space), ws (x i) (x i_1) * ψ x ^ 2
  simp only [s2, sum_add_distrib] at O'
  --> O' : ↑(spinCount 6 3 0) * e0 + ↑(spinCount 6 3 1) * e0 + ((S2 (nM 0) fun p q => hP p q * m.γ (md 0 p) (md 0 q)) + S2 (nM 0) fun p q => hP p q * m.γ (md 1 p) (md 1 q)) ≤ ∑ x, (∫ (x_1 : Config 6), gradSqOf x ψ x_1) / 2 + ∑ x, ∫ (x_1 : Fin 6 → Space), VV (x_1 x) * ψ x_1 ^ 2
  have S := sdp b m
  --> S : 0 ≤ (C0 + 30 * fY + S2 (nM 0) fun p q => hP p q * ga m p q) + S4 (nM 0) fun p q r s => W1 p q r s * Ga m p q r s
  simp only [ga,Ga,s2,mul_add,Sa] at S
  have r : Rapid fun x => ψ x^2 := by fun_prop
  have I1 (i) : Integrable fun x => VV (x i)*ψ x^2 := ((wVV.comp (by fun_prop)).mul_rapid r).integrable
  have I2 (i j) : Integrable fun x => ws (x i) (x j)*ψ x^2 := ((wws i j).mul_rapid r).integrable
  have V : ∑ i, (∫ x, VV (x i)*ψ x^2)+∑ i, ∑ j ∈ Iio i, (∫ x, ws (x i) (x j)*ψ x^2)+(nuclearRepulsion (dilated 0.83 nuclei)-2.4636)*(∫ x, ψ x^2) ≤ ∫ x, (molecule 6 3 (dilated 0.83 nuclei)).potential x*ψ x^2 := by
    have a := integrable_finsetSum univ fun i _ => I1 i
    --> a : Integrable (fun a => ∑ i, VV (a i) * ψ a ^ 2) volume
    have b (i) := integrable_finsetSum (Iio i) fun j _ => I2 i j
    --> b : ∀ (i : Fin 6), Integrable (fun a => ∑ i_1 < i, ws (a i) (a i_1) * ψ a ^ 2) volume
    have c := integrable_finsetSum univ fun i _ => b i
    --> c : Integrable (fun a => ∑ i, ∑ i_1 < i, ws (a i) (a i_1) * ψ a ^ 2) volume
    simp only [← integral_finsetSum _ fun j _ => I2 _ j]
    --> ⊢ (… + ∑ x, ∫ (a : Fin 6 → Space), ∑ i < x, ws (a x) (a i) * ψ a ^ 2) + … ≤ …
    rw [← integral_finsetSum _ fun i _ => I1 i, ← integral_finsetSum _ fun i _ => b i, ← integral_const_mul, ← integral_add a c, ← integral_add (by exact a.add c) (by fun_prop)]
    --> ⊢ ∫ (a : Fin 6 → Space), ∑ i, VV (a i) * ψ a ^ 2 + ∑ i, ∑ i_1 < i, ws (a i) (a i_1) * ψ a ^ 2 + … * ψ a ^ 2 ≤ …
    refine integral_mono ((a.add c).add (by fun_prop)) (R.weight.mul_rapid r).integrable fun x => ?_
    --> x : Fin 6 → Space
    --> ⊢ ∑ i, VV (x i) * ψ x ^ 2 + ∑ i, ∑ i_1 < i, ws (x i) (x i_1) * ψ x ^ 2 + … * ψ x ^ 2 ≤ …
    simp only [← sum_mul, ← add_mul, molecule]
    --> ⊢ (∑ i, VV (x i) + ∑ i, ∑ i_1 < i, ws (x i) (x i_1) + …) * ψ x ^ 2 ≤ (coulomb (dilated 0.83 nuclei) x + nuclearRepulsion (dilated 0.83 nuclei)) * ψ x ^ 2
    exact mul_le_mul_of_nonneg_right (by linarith [pw x]) (sq_nonneg _)
  have L : eLo ≤ 6*e0-2.4636-C0-30*fY+nuclearRepulsion (dilated 0.83 nuclei) := by
    rw [dil, nuclearRepulsion_nucleiOf, e0]; /-> ⊢ eLo ≤ 6 * -(0.52411 + ∑ c ∈ range 5, tD c) - 2.4636 - C0 - 30 * fY + ∑ a ∈ range 3, ∑ b ∈ range a, nZ a * nZ b / √(∑ k ∈ range 3, (0.83 * nX a k - 0.83 * nX b k) ^ 2) -/ linarith [l.1.2]
  rw [energy_eq R.weight T.trial]
  --> ⊢ eLo ≤ ∑ i, (∫ (x : Config 6), gradSqOf i ψ x) / (2 * ….mass i) + ∫ (x : Fin 6 → Space), (molecule 6 3 (dilated 0.83 nuclei)).potential x * ψ x ^ 2
  simp only [show ∀ i, (molecule 6 3 (dilated 0.83 nuclei)).mass i=1 from fun _ => rfl, mul_one]
  --> ⊢ eLo ≤ ∑ x, (∫ (x_1 : Config 6), gradSqOf x ψ x_1) / 2 + …
  simp only [S2, sum_add_distrib, show spinCount 6 3 0=3 from rfl, show spinCount 6 3 1=3 from rfl, Nat.cast_ofNat] at S O'
  --> O' : 3 * e0 + 3 * e0 + (∑ x ∈ range (nM 0), ∑ x_1 ∈ range (nM 0), hP x x_1 * m.γ (md 0 x) (md 0 x_1) + ∑ x ∈ range (nM 0), ∑ x_1 ∈ range (nM 0), hP x x_1 * m.γ (md 1 x) (md 1 x_1)) ≤ …
  rw [N] at V; /-> V : ((∑ i, ∫ (x : Fin 6 → Space), VV (x i) * ψ x ^ 2) + ∑ i, ∑ j < i, ∫ (x : Fin 6 → Space), ws (x i) (x j) * ψ x ^ 2) + (nuclearRepulsion (dilated 0.83 nuclei) - 2.4636) * 1 ≤ ∫ (x : Fin 6 → Space), (molecule 6 3 (dilated 0.83 nuclei)).potential x * ψ x ^ 2 -/ linarith
end My
end
end

-- Module Up
def Up.Facts : Prop :=
  (∀ «g» : ℕ, «g» < (8 : ℕ) → (((0 : ℝ) < (Numerics.«gT» «g»)) ∧ (∀ «a» : ℕ, «a» < (Numerics.«dN» «g») → (((Numerics.«cnt» (0 : ℕ) (6 : ℕ) (Numerics.«dX» «g» «a»)) = (3 : ℕ)) ∧ (((Numerics.«cnt» (1 : ℕ) (6 : ℕ) (Numerics.«dX» «g» «a»)) = (3 : ℕ)) ∧ (∀ «i» : ℕ, «i» < (6 : ℕ) → ((Numerics.«dig» (Numerics.«dX» «g» «a») «i») < ((2 : ℕ) * (Numerics.«nM» «g»))))))))) ∧
  (∀ «g» : ℕ, «g» < (7 : ℕ) → (((Numerics.«top» («g» + (1 : ℕ)))) < (0 : ℝ))) ∧
  ((∀ «g» : ℕ, «g» < (8 : ℕ) → ((0 : ℝ) < (Numerics.«gE» «g»))) ∧ (((Numerics.«gE» (0 : ℕ)) ≤ (0.83 : ℝ)) ∧ ((1.2 : ℝ) ≤ (Numerics.«gE» (7 : ℕ))))) ∧
  True
section
noncomputable section
namespace My
open QM Real Finset Numerics
open CI
def st : ℕ → ℕ → CI.Vec
  | 0, _ => basis ∅
  | n+1, x => cre (x%128) (st n (x/128))
lemma dig0 (x) : dig x 0 = x%128 := by rw [dig]; /-> ⊢ (if 0 = 0 then x % 128 else dig (x / 128) (0 - 1)) = x % 128 -/ rfl
lemma digS (x i) : dig x (i+1) = dig (x/128) i := by rw [dig]; /-> ⊢ (if i + 1 = 0 then x % 128 else dig (x / 128) (i + 1 - 1)) = dig (x / 128) i -/ rfl
lemma dlt0 (x) : dlt x 0 = x/128 := by rw [dlt]; /-> ⊢ (if 0 = 0 then x / 128 else x % 128 + 128 * dlt (x / 128) (0 - 1)) = x / 128 -/ rfl
lemma dltA (x i) : dlt x (i+1)%128 = x%128 := by rw [dlt]; /-> ⊢ (if i + 1 = 0 then x / 128 else x % 128 + 128 * dlt (x / 128) (i + 1 - 1)) % 128 = x % 128 -/ simp
lemma dltB (x i) : dlt x (i+1)/128 = dlt (x/128) i := by rw [dlt]; simp; /-> ⊢ (x % 128 + 128 * dlt (x / 128) i) / 128 = dlt (x / 128) i -/ omega
lemma ann_st (p n x) : ann p (st n x) = ∑ i ∈ range n, if p = dig x i then sgn i • st (n-1) (dlt x i) else 0 := by
  induction n generalizing x with
  --> ⊢ (ann p) (st 0 x) = ∑ i ∈ range 0, if p = dig x i then sgn i • st (0 - 1) (dlt x i) else 0
  | zero => simp [st, ann_basis]
  | succ n ih =>
    --> ih : ∀ (x : ℕ), (ann p) (st n x) = ∑ i ∈ range n, if p = dig x i then sgn i • st (n - 1) (dlt x i) else 0
    --> ⊢ (ann p) (st (n + 1) x) = ∑ i ∈ range (n + 1), if p = dig x i then sgn i • st (n + 1 - 1) (dlt x i) else 0
    rw [st, ann_cre, ih, sum_range_succ', map_sum, sub_eq_neg_add, ← sum_neg_distrib]
    --> ⊢ (∑ x_1 ∈ range n, -(cre (x % 128)) (if p = dig (x / 128) x_1 then sgn x_1 • st (n - 1) (dlt (x / 128) x_1) else 0) + if p = x % 128 then st n (x / 128) else 0) = (∑ k ∈ range n, if p = dig x (k + 1) then sgn (k + 1) • st (n + 1 - 1) (dlt x (k + 1)) else 0) + if p = dig x 0 then sgn 0 • st (n + 1 - 1) (dlt x 0) else 0
    congr 1
    --> ⊢ … = ∑ k ∈ range n, …
    · refine sum_congr rfl fun i hi => ?_
      --> i : ℕ;  hi : i ∈ range n
      --> ⊢ -(cre (x % 128)) (if p = dig (x / 128) i then sgn i • st (n - 1) (dlt (x / 128) i) else 0) = if p = dig x (i + 1) then sgn (i + 1) • st (n + 1 - 1) (dlt x (i + 1)) else 0
      cases n with
      --> ih : ∀ (x : ℕ), (ann p) (st 0 x) = ∑ i ∈ range 0, if p = dig x i then sgn i • st (0 - 1) (dlt x i) else 0
      --> hi : i ∈ range 0
      --> ⊢ -(cre (x % 128)) (if p = dig (x / 128) i then sgn i • st (0 - 1) (dlt (x / 128) i) else 0) = if p = dig x (i + 1) then sgn (i + 1) • st (0 + 1 - 1) (dlt x (i + 1)) else 0
      | zero => simp at hi
      --> ih : ∀ (x : ℕ), (ann p) (st (n + 1) x) = ∑ i ∈ range (n + 1), if p = dig x i then sgn i • st (n + 1 - 1) (dlt x i) else 0
      --> hi : i ∈ range (n + 1)
      --> ⊢ -(cre (x % 128)) (if p = dig (x / 128) i then sgn i • st (n + 1 - 1) (dlt (x / 128) i) else 0) = if p = dig x (i + 1) then sgn (i + 1) • st (n + 1 + 1 - 1) (dlt x (i + 1)) else 0
      | succ n => rw [digS]; /-> ⊢ … = if p = dig (x / 128) i then … else 0 -/ split_ifs <;> simp [st, dltA, dltB, sgn, pow_succ]
    --> ⊢ (if p = x % 128 then st n (x / 128) else 0) = if p = dig x 0 then sgn 0 • st (n + 1 - 1) (dlt x 0) else 0
    · simp [dig0, dlt0, sgn]
def Ok (M n x : ℕ) := ∀ i<n, dig x i<M
lemma Ok.h {M n x} (h : Ok M (n+1) x) : x%128<M := dig0 x ▸ h 0 (by omega)
lemma Ok.t {M n x} (h : Ok M (n+1) x) : Ok M n (x/128) := fun i hi => digS x i ▸ h _ (by omega)
lemma Ok.d {M n x} (h : Ok M (n+1) x) (i) : Ok M n (dlt x i) := by
  induction i generalizing n x with
  --> ⊢ Ok M n (dlt x 0)
  | zero => rw [dlt0]; /-> ⊢ Ok M n (x / 128) -/ exact h.t
  | succ i ih =>
    --> ih : ∀ {n x : ℕ}, Ok M (n + 1) x → Ok M n (dlt x i)  ⊢ Ok M n (dlt x (i + 1))
    intro j hj
    --> j : ℕ;  hj : j < n  ⊢ dig (dlt x (i + 1)) j < M
    obtain ⟨n,rfl⟩ : ∃ k, n=k+1 := ⟨n-1, by omega⟩
    cases j with
    --> hj : 0 < n + 1  ⊢ dig (dlt x (i + 1)) 0 < M
    | zero => rw [dig0, dltA]; /-> ⊢ x % 128 < M -/ exact h.h
    --> hj : j + 1 < n + 1  ⊢ dig (dlt x (i + 1)) (j + 1) < M
    | succ j => rw [digS, dltB]; /-> ⊢ dig (dlt (x / 128) i) j < M -/ exact ih h.t j (by omega)
def rc (k : ℕ) (f : ℕ → ℝ) : ℕ → ℕ → ℕ → ℝ
  | 0, _, y => f y
  | n+1, x, y => ∑ i ∈ range (k+(n+1)), if x%128 = dig y i then sgn i*rc k f n (x/128) (dlt y i) else 0
lemma rc_eq {M} (k f) (A : Module.End ℝ CI.Vec) (σ : ℝ) (hA : ∀ p v, ann p (A v) = σ • A (ann p v))
    (h0 : ∀ y, Ok M k y → dot M (basis ∅) (A (st k y)) = f y) (n) {x y} (hx : Ok M n x) (hy : Ok M (k+n) y) :
    dot M (st n x) (A (st (k+n) y)) = σ^n*rc k f n x y := by
  induction n generalizing x y with
  --> hx : Ok M 0 x;  hy : Ok M (k + 0) y  ⊢ ((dot M) (st 0 x)) (A (st (k + 0) y)) = σ ^ 0 * rc k f 0 x y
  | zero => simpa [rc, st] using h0 y hy
  | succ n ih =>
    --> ih : ∀ {x y : ℕ}, Ok M n x → Ok M (k + n) y → ((dot M) (st n x)) (A (st (k + n) y)) = σ ^ n * rc k f n x y
    --> hx : Ok M (n + 1) x;  hy : Ok M (k + (n + 1)) y
    --> ⊢ ((dot M) (st (n + 1) x)) (A (st (k + (n + 1)) y)) = σ ^ (n + 1) * rc k f (n + 1) x y
    rw [st, dot_cre hx.h, hA, ann_st, rc]
    --> ⊢ ((dot M) (st n (x / 128))) (σ • A (∑ i ∈ range (k + (n + 1)), if x % 128 = dig y i then sgn i • st (k + (n + 1) - 1) (dlt y i) else 0)) = σ ^ (n + 1) * ∑ i ∈ range (k + (n + 1)), if x % 128 = dig y i then sgn i * rc k f n (x / 128) (dlt y i) else 0
    simp only [map_smul, map_sum, smul_eq_mul, mul_sum]
    --> ⊢ ∑ i ∈ range (k + (n + 1)), σ * ((dot M) (st n (x / 128))) (A (if x % 128 = dig y i then … else 0)) = ∑ i ∈ range (k + (n + 1)), σ ^ (n + 1) * …
    refine sum_congr rfl fun i _ => ?_
    --> i : ℕ;  x✝ : i ∈ range (k + (n + 1))
    --> ⊢ σ * ((dot M) (st n (x / 128))) (A (if x % 128 = dig y i then sgn i • st (k + (n + 1) - 1) (dlt y i) else 0)) = σ ^ (n + 1) * if x % 128 = dig y i then sgn i * rc k f n (x / 128) (dlt y i) else 0
    split_ifs
    --> h✝ : x % 128 = dig y i
    --> ⊢ σ * ((dot M) (st n (x / 128))) (A (sgn i • st (k + (n + 1) - 1) (dlt y i))) = σ ^ (n + 1) * (sgn i * rc k f n (x / 128) (dlt y i))
    · rw [map_smul, map_smul, show k+(n+1)-1 = k+n from rfl, ih hx.t (Ok.d hy i), smul_eq_mul]; /-> ⊢ σ * (sgn i * (σ ^ n * rc k f n (x / 128) (dlt y i))) = σ ^ (n + 1) * (sgn i * rc k f n (x / 128) (dlt y i)) -/ ring
    --> h✝ : ¬x % 128 = dig y i  ⊢ σ * ((dot M) (st n (x / 128))) (A 0) = σ ^ (n + 1) * 0
    · simp
lemma vac (M) : dot M (basis ∅) (basis ∅) = 1 := by rw [dot_basis (empty_subset _)]; /-> ⊢ basis ∅ ∅ = 1 -/ simp [basis]
lemma ovl_eq {M} (n) {x y} (hx : Ok M n x) : dot M (st n x) (st n y) = ovl n x y := by
  induction n generalizing x y with
  --> hx : Ok M 0 x  ⊢ ((dot M) (st 0 x)) (st 0 y) = ovl 0 x y
  | zero => rw [ovl]; /-> ⊢ ((dot M) (st 0 x)) (st 0 y) = if 0 = 0 then 1 else ∑ i ∈ range 0, if x % 128 = dig y i then sgn i * ovl (0 - 1) (x / 128) (dlt y i) else 0 -/ exact vac M
  | succ n ih =>
    --> ih : ∀ {x y : ℕ}, Ok M n x → ((dot M) (st n x)) (st n y) = ovl n x y;  hx : Ok M (n + 1) x
    --> ⊢ ((dot M) (st (n + 1) x)) (st (n + 1) y) = ovl (n + 1) x y
    rw [st, dot_cre hx.h, ann_st, ovl, if_neg (by omega), map_sum]
    --> ⊢ ∑ x_1 ∈ range (n + 1), ((dot M) (st n (x / 128))) (if x % 128 = dig y x_1 then sgn x_1 • st (n + 1 - 1) (dlt y x_1) else 0) = ∑ i ∈ range (n + 1), if x % 128 = dig y i then sgn i * ovl (n + 1 - 1) (x / 128) (dlt y i) else 0
    refine sum_congr rfl fun i _ => ?_
    --> i : ℕ;  x✝ : i ∈ range (n + 1)
    --> ⊢ ((dot M) (st n (x / 128))) (if x % 128 = dig y i then sgn i • st (n + 1 - 1) (dlt y i) else 0) = …
    split_ifs <;> simp [ih hx.t]
lemma bra {M n x} (hx : Ok M (n+1) x) (L : ℕ → CI.Vec →ₗ[ℝ] ℝ) : ∑ p ∈ range M, L p (ann p (st (n+1) x)) = ∑ i ∈ range (n+1), sgn i*L (dig x i) (st n (dlt x i)) := by
  simp only [ann_st, map_sum]; rw [sum_comm]
  --> ⊢ ∑ y ∈ range (n + 1), ∑ x_1 ∈ range M, (L x_1) (if x_1 = dig x y then sgn y • st (n + 1 - 1) (dlt x y) else 0) = …
  refine sum_congr rfl fun i hi => ?_
  --> i : ℕ;  hi : i ∈ range (n + 1)
  --> ⊢ ∑ x_1 ∈ range M, (L x_1) (if x_1 = dig x i then sgn i • st (n + 1 - 1) (dlt x i) else 0) = …
  simp [apply_ite (L _), hx i (mem_range.1 hi)]
def o1 (h : ℕ → ℕ → ℝ) (x y : ℕ) := ∑ i ∈ range 6, sgn i* -rc 1 (fun y => h (dig x i) (y%128)) 5 (dlt x i) y
def o2 (g : ℕ → ℕ → ℕ → ℕ → ℝ) (x y : ℕ) := ∑ i ∈ range 6, sgn i*∑ j ∈ range 5, sgn j*rc 2 (fun y => g (dig x i) (y%128) (dig (dlt x i) j) (y/128%128)-g (dig x i) (y/128%128) (dig (dlt x i) j) (y%128)) 4 (dlt (dlt x i) j) y
lemma o1_eq {M x y} (hx : Ok M 6 x) (hy : Ok M 6 y) (h : ℕ → ℕ → ℝ) : ∑ p ∈ range M, ∑ q ∈ range M, h p q*dot M (ann p (st 6 x)) (ann q (st 6 y)) = o1 h x y := by
  let A (p) : Module.End ℝ CI.Vec := ∑ q ∈ range M, h p q • ann q
  refine Eq.trans (by simp [A]) ((bra hx fun p => LinearMap.flip (dot M) (A p (st 6 y))).trans (sum_congr rfl fun i _ => congrArg _ ?_))
  --> i : ℕ;  x✝ : i ∈ range 6
  --> ⊢ ((LinearMap.flip (dot M)) ((A (dig x i)) (st 6 y))) (st 5 (dlt x i)) = -rc 1 (fun y => h (dig x i) (y % 128)) 5 (dlt x i) y
  refine (rc_eq 1 (fun y => h (dig x i) (y%128)) (A _) (-1) (fun p v => ?_) (fun y hy => ?_) 5 (hx.d i) hy).trans (by norm_num)
  --> p : ℕ;  v : Vec  ⊢ (ann p) ((A (dig x i)) v) = -1 • (A (dig x i)) ((ann p) v)
  · simp [A, ann_ann p]
  --> hy✝ : Ok M 6 y✝;  hy : Ok M 1 y
  --> ⊢ ((dot M) (basis ∅)) ((A (dig x i)) (st 1 y)) = h (dig x i) (y % 128)
  · have := bra hy fun q => h (dig x i) q • dot M (basis ∅)
    --> this : ∑ p ∈ range M, (h (dig x i) p • (dot M) (basis ∅)) ((ann p) (st (0 + 1) y)) = ∑ i_1 ∈ range (0 + 1), sgn i_1 * (h (dig x i) (dig y i_1) • (dot M) (basis ∅)) (st 0 (dlt y i_1))
    simpa [A, sgn, dig0, st.eq_1, vac] using this
lemma o2_eq {M x y} (hx : Ok M 6 x) (hy : Ok M 6 y) (g : ℕ → ℕ → ℕ → ℕ → ℝ) : ∑ p ∈ range M, ∑ q ∈ range M, ∑ r ∈ range M, ∑ s ∈ range M, g p q r s*dot M (ann r (ann p (st 6 x))) (ann s (ann q (st 6 y))) = o2 g x y := by
  let A (p r) : Module.End ℝ CI.Vec := ∑ q ∈ range M, ∑ s ∈ range M, g p q r s • (ann s ∘ₗ ann q)
  refine Eq.trans (sum_congr rfl fun p _ => by rw [sum_comm]; simp [A]) ((bra hx fun p => ∑ r ∈ range M, LinearMap.flip (dot M) (A p r (st 6 y)) ∘ₗ ann r).trans (sum_congr rfl fun i _ => congrArg _ ?_))
  --> i : ℕ;  x✝ : i ∈ range 6
  --> ⊢ (∑ r ∈ range M, (LinearMap.flip (dot M)) ((A (dig x i) r) (st 6 y)) ∘ₗ ann r) (st 5 (dlt x i)) = ∑ j ∈ range 5, sgn j * rc 2 (fun y => g (dig x i) (y % 128) (dig (dlt x i) j) (y / 128 % 128) - g (dig x i) (y / 128 % 128) (dig (dlt x i) j) (y % 128)) 4 (dlt (dlt x i) j) y
  rw [LinearMap.sum_apply]
  --> ⊢ ∑ d ∈ range M, ((LinearMap.flip (dot M)) ((A (dig x i) d) (st 6 y)) ∘ₗ ann d) (st 5 (dlt x i)) = …
  refine (bra (hx.d i) fun r => LinearMap.flip (dot M) (A (dig x i) r (st 6 y))).trans (sum_congr rfl fun j _ => congrArg _ ?_)
  --> j : ℕ;  x✝ : j ∈ range 5
  --> ⊢ ((LinearMap.flip (dot M)) ((A (dig x i) (dig (dlt x i) j)) (st 6 y))) (st 4 (dlt (dlt x i) j)) = …
  generalize dig x i = p; generalize dig (dlt x i) j = r
  --> p r : ℕ
  --> ⊢ ((LinearMap.flip (dot M)) ((A p r) (st 6 y))) (st 4 (dlt (dlt x i) j)) = rc 2 (fun y => g p (y % 128) r (y / 128 % 128) - g p (y / 128 % 128) r (y % 128)) 4 (dlt (dlt x i) j) y
  refine (rc_eq 2 (fun y => g p (y%128) r (y/128%128)-g p (y/128%128) r (y%128)) (A p r) 1 (fun t v => ?_) (fun y hy => ?_) 4 ((hx.d i).d j) hy).trans (by simp)
  --> t : ℕ;  v : Vec  ⊢ (ann t) ((A p r) v) = 1 • (A p r) ((ann t) v)
  · simp [A, ann_ann t]
  --> hy✝ : Ok M 6 y✝;  hy : Ok M 2 y
  --> ⊢ ((dot M) (basis ∅)) ((A p r) (st 2 y)) = g p (y % 128) r (y / 128 % 128) - g p (y / 128 % 128) r (y % 128)
  · have a := bra hy fun q => ∑ s ∈ range M, g p q r s • (dot M (basis ∅) ∘ₗ ann s)
    --> a : ∑ p_1 ∈ range M, (∑ s ∈ range M, g p p_1 r s • (dot M) (basis ∅) ∘ₗ ann s) ((ann p_1) (st (1 + 1) y)) = ∑ i ∈ range (1 + 1), sgn i * (∑ s ∈ range M, g p (dig y i) r s • (dot M) (basis ∅) ∘ₗ ann s) (st 1 (dlt y i))
    have b (q i) := bra (hy.d i) fun s => g p q r s • dot M (basis ∅)
    --> b : ∀ (q i : ℕ), ∑ p_1 ∈ range M, (g p q r p_1 • (dot M) (basis ∅)) ((ann p_1) (st (0 + 1) (dlt y i))) = ∑ i_1 ∈ range (0 + 1), sgn i_1 * (g p q r (dig (dlt y i) i_1) • (dot M) (basis ∅)) (st 0 (dlt (dlt y i) i_1))
    simp [sgn, dig0, st.eq_1, vac] at b
    --> b : ∀ (q i : ℕ), ∑ x ∈ range M, g p q r x * ((dot M) (basis ∅)) ((ann x) (st 1 (dlt y i))) = g p q r (dlt y i % 128)
    simp [b] at a
    --> a : ∑ x ∈ range M, ∑ x_1 ∈ range M, g p x r x_1 * ((dot M) (basis ∅)) ((ann x_1) ((ann x) (st 2 y))) = ∑ x ∈ range 2, sgn x * g p (dig y x) r (dlt y x % 128)
    simpa [A, sgn, dig0, digS, dlt0, dltA y 0, digS y 0, sum_range_succ, sub_eq_add_neg] using a
lemma st_supp {M} (n) {x} (hx : Ok M n x) (A) (h : st n x A ≠ 0) : A ⊆ range M ∧ #A = n ∧ ∀ s, #{p ∈ A | p%2=s} = cnt s n x := by
  induction n generalizing x A with
  | zero =>
    --> hx : Ok M 0 x;  h : st 0 x A ≠ 0
    --> ⊢ A ⊆ range M ∧ #A = 0 ∧ ∀ (s : ℕ), #({p ∈ A | p % 2 = s}) = cnt s 0 x
    obtain rfl : A = ∅ := by by_contra c; /-> c : ¬A = ∅  ⊢ False -/ simp [st, basis, c] at h
    --> ⊢ ∅ ⊆ range M ∧ #∅ = 0 ∧ ∀ (s : ℕ), #({p ∈ ∅ | p % 2 = s}) = cnt s 0 x
    unfold cnt; /-> ⊢ ∅ ⊆ range M ∧ #∅ = 0 ∧ ∀ (s : ℕ), #({p ∈ ∅ | p % 2 = s}) = if 0 = 0 then 0 else cnt s (0 - 1) (x / 128) + if x % 128 % 2 = s then 1 else 0 -/ simp
  | succ n ih =>
    --> ih : ∀ {x : ℕ}, Ok M n x → ∀ (A : Finset ℕ), st n x A ≠ 0 → A ⊆ range M ∧ #A = n ∧ ∀ (s : ℕ), #({p ∈ A | p % 2 = s}) = cnt s n x
    --> hx : Ok M (n + 1) x;  h : st (n + 1) x A ≠ 0
    --> ⊢ A ⊆ range M ∧ #A = n + 1 ∧ ∀ (s : ℕ), #({p ∈ A | p % 2 = s}) = cnt s (n + 1) x
    rw [st, cre_apply] at h
    --> h : (if x % 128 ∈ A then phase (x % 128) A * st n (x / 128) (A.erase (x % 128)) else 0) ≠ 0
    split_ifs at h with m
    swap; /-> m : x % 128 ∉ A;  h : 0 ≠ 0 -/ exact absurd rfl h
    --> m : x % 128 ∈ A;  h : phase (x % 128) A * st n (x / 128) (A.erase (x % 128)) ≠ 0
    obtain ⟨a,b,c⟩ := ih hx.t _ (right_ne_zero_of_mul h)
    --> a : A.erase (x % 128) ⊆ range M;  b : #(A.erase (x % 128)) = n
    --> c : ∀ (s : ℕ), #({p ∈ A.erase (x % 128) | p % 2 = s}) = cnt s n (x / 128)
    rw [← insert_erase m]
    --> ⊢ insert (x % 128) (A.erase (x % 128)) ⊆ range M ∧ #(insert (x % 128) (A.erase (x % 128))) = n + 1 ∧ ∀ (s : ℕ), #({p ∈ insert (x % 128) (A.erase (x % 128)) | p % 2 = s}) = cnt s (n + 1) x
    refine ⟨insert_subset (mem_range.2 hx.h) a, by rw [card_insert_of_notMem (by simp), b], fun s => ?_⟩
    --> s : ℕ
    rw [cnt, if_neg n.succ_ne_zero, filter_insert, Nat.add_sub_cancel, ← c]
    --> ⊢ #(if x % 128 % 2 = s then insert (x % 128) ({p ∈ A.erase (x % 128) | p % 2 = s}) else {p ∈ A.erase (x % 128) | p % 2 = s}) = #({p ∈ A.erase (x % 128) | p % 2 = s}) + if x % 128 % 2 = s then 1 else 0
    split_ifs
    --> h✝ : x % 128 % 2 = s
    --> ⊢ #(insert (x % 128) ({p ∈ A.erase (x % 128) | p % 2 = s})) = #({p ∈ A.erase (x % 128) | p % 2 = s}) + 1
    · exact card_insert_of_notMem (by simp)
    --> h✝ : ¬x % 128 % 2 = s
    --> ⊢ #({p ∈ A.erase (x % 128) | p % 2 = s}) = #({p ∈ A.erase (x % 128) | p % 2 = s}) + 0
    · rfl
def vv (g) := ∑ a ∈ range (dN g), dC g a • st 6 (dX g a)
def ww (g) := wave 6 3 (2*nM g) (·%2) (fun p => orb g (p/2)) (vv g)
def dd (g) (f : ℕ → ℕ → ℝ) := ∑ a ∈ range (dN g), ∑ b ∈ range (dN g), dC g a*f (dX g a) (dX g b)*dC g b
lemma so (e : Eng.Facts) {g} (hg : g<8) : CI.SpinOrbitals (2*nM g) (·%2) fun p => orb g (p/2) := .interleave (φ := fun _ => orb g) fun _ _ => orbs e hg
lemma elem (e : Eng.Facts) (u : Up.Facts) {g} (hg : g<8) {B c h w} (E : Elements (N:=6) B c h w) (H : ℕ → ℕ → ℝ) (V : ℕ → ℕ → ℕ → ℕ → ℝ)
    (hH : ∀ p q, h (orb g p) (orb g q) = H p q)
    (hV : ∀ p<nM g, ∀ q<nM g, ∀ r<nM g, ∀ s<nM g, w (orb g p*orb g q) (orb g r*orb g s) = V p q r s) :
    B (ww g) (ww g) = c*nrm g+(dd g (o1 fun p q => if p%2=q%2 then H (p/2) (q/2) else 0)+dd g (o2 fun p q r s => if p%2=q%2 ∧ r%2=s%2 then V (p/2) (q/2) (r/2) (s/2) else 0)/2) := by
  have K (a) (ha : a ∈ range (dN g)) := (u.1 g hg).2 a (mem_range.1 ha)
  --> K : ∀ a ∈ range (dN g), cnt 0 6 (dX g a) = 3 ∧ cnt 1 6 (dX g a) = 3 ∧ ∀ i < 6, dig (dX g a) i < 2 * nM g
  have m : vv g ∈ sector (2*nM g) (·%2) 3 3 := Submodule.sum_mem _ fun a ha => Submodule.smul_mem _ _ (mem_sector.2 fun A hA => by
    --> a : ℕ;  ha : a ∈ range (dN g);  A : Finset ℕ;  hA : st 6 (dX g a) A ≠ 0
    --> ⊢ A ⊆ range (2 * nM g) ∧ #A = 3 + 3 ∧ #({p ∈ A | p % 2 = 0}) = 3 ∧ #({p ∈ A | p % 2 = 1}) = 3
    obtain ⟨x,y,z⟩ := st_supp 6 (K a ha).2.2 A hA
    --> x : A ⊆ range (2 * nM g);  y : #A = 6;  z : ∀ (s : ℕ), #({p ∈ A | p % 2 = s}) = cnt s 6 (dX g a)
    exact ⟨x,y,(z 0).trans (K a ha).1,(z 1).trans (K a ha).2.1⟩)
  rw [ww, element_wave E (so e hg) rfl m m, vv, element_sum]
  --> ⊢ ∑ i ∈ range (dN g), ∑ j ∈ range (dN g), dC g i * element (2 * nM g) (fun x => x % 2) c (fun p q => h (orb g (p / 2)) (orb g (q / 2))) (fun p q r s => w (orb g (p / 2) * orb g (q / 2)) (orb g (r / 2) * orb g (s / 2))) (st 6 (dX g i)) (st 6 (dX g j)) * dC g j = …
  simp only [nrm, dd, mul_sum, sum_div, ← sum_add_distrib]
  --> ⊢ … = ∑ x ∈ range (dN g), ∑ x_1 ∈ range (dN g), (c * (dC g x * ovl 6 (dX g x) (dX g x_1) * dC g x_1) + (dC g x * o1 (fun p q => …) (dX g x) (dX g x_1) * dC g x_1 + dC g x * o2 (fun p q r s => …) (dX g x) (dX g x_1) * dC g x_1 / 2))
  refine sum_congr rfl fun a ha => sum_congr rfl fun b hb => ?_
  --> a : ℕ;  ha : a ∈ range (dN g);  b : ℕ;  hb : b ∈ range (dN g)
  --> ⊢ dC g a * element (2 * nM g) (fun x => x % 2) c … … (st 6 (dX g a)) (st 6 (dX g b)) * dC g b = c * (dC g a * ovl 6 (dX g a) (dX g b) * dC g b) + (dC g a * o1 … (dX g a) (dX g b) * dC g b + dC g a * o2 … (dX g a) (dX g b) * dC g b / 2)
  have x := (K a ha).2.2; have y := (K b hb).2.2
  --> x : ∀ i < 6, dig (dX g a) i < 2 * nM g;  y : ∀ i < 6, dig (dX g b) i < 2 * nM g
  rw [← o1_eq x y, ← o2_eq x y, ← ovl_eq 6 x, element]
  simp only [hH]
  have R (a b c o p q q' : ℝ) (h : q=q') : a*(c*o+p+q/2)*b = c*(a*o*b)+(a*p*b+a*q'*b/2) := by rw [h]; /-> ⊢ a * (c * o + p + q' / 2) * b = c * (a * o * b) + (a * p * b + a * q' * b / 2) -/ ring
  refine R _ _ _ _ _ _ _ (sum_congr rfl fun p hp => sum_congr rfl fun q hq => sum_congr rfl fun r hr => sum_congr rfl fun s hs => ?_)
  --> p : ℕ;  hp : p ∈ range (2 * nM g);  q : ℕ;  hq : q ∈ range (2 * nM g);  r : ℕ
  --> hr : r ∈ range (2 * nM g);  s : ℕ;  hs : s ∈ range (2 * nM g)
  --> ⊢ (if p % 2 = q % 2 ∧ r % 2 = s % 2 then … else 0) * ((dot (2 * nM g)) ((ann r) ((ann p) (st 6 (dX g a))))) ((ann s) ((ann q) (st 6 (dX g b)))) = (if p % 2 = q % 2 ∧ r % 2 = s % 2 then V (p / 2) (q / 2) (r / 2) (s / 2) else 0) * ((dot (2 * nM g)) ((ann r) ((ann p) (st 6 (dX g a))))) ((ann s) ((ann q) (st 6 (dX g b))))
  rw [mem_range] at hp hq hr hs
  --> hp : p < 2 * nM g;  hq : q < 2 * nM g;  hr : r < 2 * nM g;  hs : s < 2 * nM g
  rw [hV] <;> omega
lemma kin_eq (g i j) : ∑ k, (∫ x, pd (QM.unit k) (bf g i) x*pd (QM.unit k) (bf g j) x)/2 = kin g i j := by
  simp only [bf, gto_slopes ex2, kin, sum_range, prod_range, Fin.val_inj]; rfl
lemma hco_eq (g i j) : form₁ (fun y => -((dilated (gT g) nuclei).map fun n => n.1/‖y-n.2‖).sum) (bf g i) (bf g j) = hco g i j := by
  simp only [sumnuc]
  --> ⊢ form₁ (fun y => -∑ c ∈ range 3, nZ c * (1 / ‖y - pt fun k => gT g * nX c k‖)) (bf g i) (bf g j) = hco g i j
  rw [form₁_eq (by fun_prop) (tbf ..) (tbf ..), kin_eq]
  --> ⊢ kin g i j + ∫ (x : Space), (-∑ c ∈ range 3, nZ c * (1 / ‖x - pt fun k => gT g * nX c k‖)) * (bf g i x * bf g j x) = hco g i j
  simp only [neg_mul, integral_neg, sum_mul, mul_assoc]
  --> ⊢ kin g i j + -∫ (a : Space), ∑ x ∈ range 3, nZ x * (1 / ‖a - pt fun k => gT g * nX x k‖ * (bf g i a * bf g j a)) = hco g i j
  rw [integral_finsetSum _ fun _ _ => by fun_prop]
  --> ⊢ kin g i j + -∑ i_1 ∈ range 3, ∫ (a : Space), nZ i_1 * (1 / ‖a - pt fun k => gT g * nX i_1 k‖ * (bf g i a * bf g j a)) = hco g i j
  simp only [integral_const_mul, bf, gto_coulomb ex2, hermiteCoulomb_eq, ← sub_eq_add_neg]; rfl
def PP (V : Config 6 → ℝ) : Particles 6 := ⟨fun _ => 1, V, Pauli 3⟩
lemma scal {t u E : ℝ} (ht : 0<t) (hu : 0<u) {ψ} (a : Trial ψ) (p : Pauli 3 ψ)
    (h : (u/t)^2*(PP fun _ => 0).energy ψ+u/t*((molecule 6 3 (dilated u nuclei)).energy ψ-(PP fun _ => 0).energy ψ)-E*(∫ x, ψ x^2)<0) : curve t<E := by
  obtain ⟨s,hs,rfl⟩ : ∃ s>0, u=s*t := ⟨u/t, by positivity, by field_simp⟩
  rw [mul_div_cancel_right₀ _ ht.ne'] at h
  --> h : s ^ 2 * (PP fun x => 0).energy ψ + s * … - E * ∫ (x : Fin 6 → Space), ψ x ^ 2 < 0
  let S := PP fun x => s⁻¹*(molecule 6 3 (dilated (s*t) nuclei)).potential x
  have R : Regular S := Mild.regular (by simp only [S, PP, molecule]; fun_prop) (fun _ => one_pos) (sector_pauli 3)
  have e : curve t = s^2*S.groundEnergy := by
    refine groundEnergy_similarity (.refl ℝ Space) 0 hs rfl (fun x => ?_) (pauli_similarity _ _ hs 3)
    --> x : Fin 6 → Space
    --> ⊢ (molecule 6 3 (dilated t nuclei)).potential x = s ^ 2 * S.potential fun i => s • (LinearIsometryEquiv.refl ℝ Space) (x i) + 0
    have N (c : ℝ) (y z : Space) : c/‖s • y-s • z‖ = s⁻¹*(c/‖y-z‖) := by rw [← smul_sub, norm_smul, norm_of_nonneg hs.le]; /-> ⊢ c / (s * ‖y - z‖) = s⁻¹ * (c / ‖y - z‖) -/ ring
    simp only [S, PP, molecule, coulomb, dilated, nuclei, nuclearRepulsion, List.map, List.sum_cons, List.sum_nil, add_zero, LinearIsometryEquiv.coe_refl, id, mul_smul, N, ← mul_add, ← mul_sum, ← mul_sub]
    rw [← mul_assoc, ← mul_assoc, show s^2*s⁻¹*s⁻¹=1 by field_simp]; exact (one_mul _).symm
  rw [e, ← lt_div_iff₀' (by positivity)]
  --> ⊢ S.groundEnergy < E / s ^ 2
  refine R.groundEnergy_lt ((smoothable_pauli 3).admits a p) ?_
  --> ⊢ S.energy ψ < E / s ^ 2 * ∫ (x : Config 6), ψ x ^ 2
  rw [energy_eq R.weight a]
  --> ⊢ ∑ i, (∫ (x : Config 6), gradSqOf i ψ x) / (2 * S.mass i) + ∫ (x : Fin 6 → Space), S.potential x * ψ x ^ 2 < …
  rw [energy_eq (regular_molecule ..).weight a, energy_eq (by simp only [PP]; fun_prop) a] at h
  simp only [S, PP, mul_assoc s⁻¹, integral_const_mul, zero_mul, integral_zero, molecule] at h ⊢
  --> h : s ^ 2 * (∑ i, (∫ (x : Config 6), gradSqOf i ψ x) / (2 * 1) + 0) + s * ((∑ i, (∫ (x : Config 6), gradSqOf i ψ x) / (2 * 1) + ∫ (x : Fin 6 → Space), (coulomb (dilated (s * t) nuclei) x + nuclearRepulsion (dilated (s * t) nuclei)) * ψ x ^ 2) - (∑ i, (∫ (x : Config 6), gradSqOf i ψ x) / (2 * 1) + 0)) - E * ∫ (x : Fin 6 → Space), ψ x ^ 2 < 0
  --> ⊢ ∑ x, (∫ (x_1 : Config 6), gradSqOf x ψ x_1) / (2 * 1) + s⁻¹ * ∫ (a : Fin 6 → Space), (coulomb (dilated (s * t) nuclei) a + nuclearRepulsion (dilated (s * t) nuclei)) * ψ a ^ 2 < …
  rw [div_mul_eq_mul_div, lt_div_iff₀' (by positivity), mul_add, ← mul_assoc _ s⁻¹, show s^2*s⁻¹=s by field_simp]
  --> ⊢ s ^ 2 * … + s * … < E * ∫ (x : Config 6), ψ x ^ 2
  linarith
lemma top_eq (g) : Numerics.top g = Numerics.fin g (eS1 g 0+eS2 g 0/2) (eS1 g 1) (nrm g) := rfl
lemma seg (e : Eng.Facts) (u : Up.Facts) {g t} (hg : g<8) (n0 : g≠0) (h : Numerics.top g<0) (l : gE (g-1) ≤ t) (r : t ≤ gE g) : curve t<eUp := by
  have l0 := u.2.2.1.1 (g-1) (by omega)
  --> l0 : 0 < gE (g - 1)
  have t0 := l0.trans_le l
  --> t0 : 0 < t
  have g0 := (u.1 g hg).1
  --> g0 : 0 < gT g
  have z (k n x y) : rc k (fun _ => 0) n x y = 0 := by induction n generalizing x y <;> simp [rc, *]
  --> z : ∀ (k n x y : ℕ), rc k (fun x => 0) n x y = 0
  have z1 : dd g (o1 fun _ _ => 0) = 0 := by simp [dd, o1, z]
  --> z1 : dd g (o1 fun x x_1 => 0) = 0
  have z2 : dd g (o2 fun _ _ _ _ => 0) = 0 := by simp [dd, o2, z]
  --> z2 : dd g (o2 fun x x_1 x_2 x_3 => 0) = 0
  have N := elem e u hg elements_overlap (fun _ _ => 0) (fun _ _ _ _ => 0) (by simp) (by simp)
  --> N : ∫ (x : Config 6), ww g x * ww g x = 1 * nrm g + (dd g (o1 fun p q => if p % 2 = q % 2 then 0 else 0) + dd g (o2 fun p q r s => if p % 2 = q % 2 ∧ r % 2 = s % 2 then 0 else 0) / 2)
  simp only [ite_self, z1, z2, zero_div, add_zero, one_mul, ← sq] at N
  --> N : ∫ (x : Config 6), ww g x ^ 2 = nrm g
  have EM := elements_molecule 6 3 (dilated (gT g) nuclei)
  --> EM : Elements (form (molecule 6 3 (dilated (gT g) nuclei))) (nuclearRepulsion (dilated (gT g) nuclei)) (form₁ fun y => -(List.map (fun n => n.1 / ‖y - n.2‖) (dilated (gT g) nuclei)).sum) fun ρ σ => ∫ (y : Space) (z : Space), ρ y * σ z / ‖y - z‖
  have EK := elements_form (S := PP fun _ => 0) (c:=0) (v := fun _ => 0) (w := fun _ _ => 0) (fun _ => rfl) {eq := by simp [PP], symm := by simp}
  --> EK : Elements (form (PP fun x => 0)) 0 (form₁ fun x => 0) fun ρ σ => ∫ (y : Space) (z : Space), ρ y * σ z * 0
  have H := elem e u hg EM (eH g) (eV g) (fun p q => (EM.one_combine (fun p _ => tbf g p) p q).trans (by simp only [hco_eq]; rfl)) (fun p hp q hq r hr s hs => by
    --> p : ℕ;  hp : p < nM g;  q : ℕ;  hq : q < nM g;  r : ℕ;  hr : r < nM g;  s : ℕ;  hs : s < nM g
    --> ⊢ ∫ (y : Space) (z : Space), (orb g p * orb g q) y * (orb g r * orb g s) z / ‖y - z‖ = eV g p q r s
    rw [eV_eq e hg hp hq hr hs, kd, if_neg n0]; /-> ⊢ … = JJ 0 (orb g p * orb g q) (orb g r * orb g s) -/ simp only [JJ, Kf, if_true, mul_one_div])
  --> H : form (molecule 6 3 (dilated (gT g) nuclei)) (ww g) (ww g) = nuclearRepulsion (dilated (gT g) nuclei) * nrm g + (dd g (o1 fun p q => if p % 2 = q % 2 then eH g (p / 2) (q / 2) else 0) + dd g (o2 fun p q r s => if p % 2 = q % 2 ∧ r % 2 = s % 2 then eV g (p / 2) (q / 2) (r / 2) (s / 2) else 0) / 2)
  have K := elem e u hg EK (eK g) (fun _ _ _ _ => 0) (fun p q => (EK.one_combine (fun p _ => tbf g p) p q).trans (by
    --> p q : ℕ
    --> ⊢ ∑ p_1 ∈ range (nB g), ∑ q_1 ∈ range (nB g), gsU g p p_1 * form₁ (fun x => 0) (bf g p_1) (bf g q_1) * gsU g q q_1 = eK g p q
    simp only [form₁_eq (V := fun _ => 0) (by fun_prop) (tbf ..) (tbf ..), kin_eq, zero_mul, integral_zero, add_zero]; rfl)) (by simp)
  --> K : form (PP fun x => 0) (ww g) (ww g) = 0 * nrm g + (dd g (o1 fun p q => if p % 2 = q % 2 then eK g (p / 2) (q / 2) else 0) + dd g (o2 fun p q r s => if p % 2 = q % 2 ∧ r % 2 = s % 2 then 0 else 0) / 2)
  simp only [ite_self, z2, zero_div, add_zero, zero_mul, zero_add, form_self] at K
  --> K : (PP fun x => 0).energy (ww g) = dd g (o1 fun p q => if p % 2 = q % 2 then eK g (p / 2) (q / 2) else 0)
  replace K : _ = eS1 g 1 := K
  --> K : (PP fun x => 0).energy (ww g) = eS1 g 1
  replace H : _ = _+(eS1 g 0+eS2 g 0/2) := H
  --> H : … = … + (eS1 g 0 + eS2 g 0 / 2)
  rw [form_self, show nuclearRepulsion (dilated (gT g) nuclei) = enn g by rw [dil, nuclearRepulsion_nucleiOf]; rfl] at H
  --> H : (molecule 6 3 (dilated (gT g) nuclei)).energy (ww g) = enn g * nrm g + (eS1 g 0 + eS2 g 0 / 2)
  refine scal (ψ := ww g) t0 g0 (trial_wave (so e hg)) pauli_wave ?_
  --> ⊢ (gT g / t) ^ 2 * (PP fun x => 0).energy (ww g) + gT g / t * ((molecule 6 3 (dilated (gT g) nuclei)).energy (ww g) - (PP fun x => 0).energy (ww g)) - eUp * ∫ (x : Fin 6 → Space), ww g x ^ 2 < 0
  rw [H,K,N]
  --> ⊢ (gT g / t) ^ 2 * eS1 g 1 + gT g / t * (enn g * nrm g + (eS1 g 0 + eS2 g 0 / 2) - eS1 g 1) - eUp * nrm g < 0
  rw [top_eq, Numerics.fin] at h
  --> h : (if 0 < eS1 g 1 then max ((gT g / gE (g - 1)) ^ 2 * eS1 g 1 + gT g / gE (g - 1) * (enn g * nrm g + (eS1 g 0 + eS2 g 0 / 2) - eS1 g 1) - eUp * nrm g) ((gT g / gE g) ^ 2 * eS1 g 1 + gT g / gE g * (enn g * nrm g + (eS1 g 0 + eS2 g 0 / 2) - eS1 g 1) - eUp * nrm g) else 1) < 0
  split_ifs at h with T
  swap; /-> T : ¬0 < eS1 g 1;  h : 1 < 0 -/ linarith
  --> T : 0 < eS1 g 1
  --> h : max ((gT g / gE (g - 1)) ^ 2 * eS1 g 1 + gT g / gE (g - 1) * (enn g * nrm g + (eS1 g 0 + eS2 g 0 / 2) - eS1 g 1) - eUp * nrm g) ((gT g / gE g) ^ 2 * eS1 g 1 + gT g / gE g * (enn g * nrm g + (eS1 g 0 + eS2 g 0 / 2) - eS1 g 1) - eUp * nrm g) < 0
  have cv (a b s T V C : ℝ) (h : 0<T) (x : b ≤ s) (y : s ≤ a) (m : max (a^2*T+a*V-C) (b^2*T+b*V-C)<0) : s^2*T+s*V-C<0 := by
    obtain ⟨m,n⟩ := max_lt_iff.1 m
    --> m : a ^ 2 * T + a * V - C < 0;  n : b ^ 2 * T + b * V - C < 0
    rcases le_total 0 (2*s*T+V) with k|k
    --> k : 0 ≤ 2 * s * T + V
    · nlinarith [mul_nonneg (sub_nonneg.2 y) k, mul_nonneg h.le (sq_nonneg (a-s))]
    --> k : 2 * s * T + V ≤ 0
    · nlinarith [mul_nonneg (sub_nonneg.2 x) (neg_nonneg.2 k), mul_nonneg h.le (sq_nonneg (b-s))]
  exact cv _ _ _ _ _ _ T (by gcongr) (by gcongr) h
lemma upper (e : Eng.Facts) (u : Up.Facts) {t} (h : t ∈ Set.Icc (0.83:ℝ) 1.2) : curve t<eUp := by
  have (g) (hg : g<7) (r : t ≤ gE (g+1)) : curve t<eUp := by
    induction g with
    --> hg : 0 < 7;  r : t ≤ gE (0 + 1)
    | zero => exact seg e u (by omega) (by omega) (u.2.1 0 hg) (u.2.2.1.2.1.trans h.1) r
    --> ih : g < 7 → t ≤ gE (g + 1) → curve t < eUp;  hg : g + 1 < 7;  r : t ≤ gE (g + 1 + 1)
    | succ g ih => exact (le_total t (gE (g+1))).elim (ih (by omega)) fun l => seg e u (by omega) (by omega) (u.2.1 _ hg) l r
  exact this 6 (by omega) (h.2.trans u.2.2.1.2.2)
end My
end
end

-- Module Main
def Main.Facts : Prop :=
  (((-(17.95006 : ℝ)) ≤ (Numerics.«eLo»)) ∧ ((Numerics.«eUp») < (-(17.82174 : ℝ)))) ∧
  True
theorem Facts.Eng (h : _root_.Facts) : Eng.Facts :=
  ⟨h.1, h.2.1, trivial⟩
theorem Facts.Pie (h : _root_.Facts) : Pie.Facts :=
  ⟨h.2.2.1, h.2.2.2.1, h.2.2.2.2.1, h.2.2.2.2.2.1, h.2.2.2.2.2.2.1, trivial⟩
theorem Facts.Blk (h : _root_.Facts) : Blk.Facts := …  -- left out, as it's much like another proof
theorem Facts.Ker (h : _root_.Facts) : Ker.Facts :=
  ⟨h.2.2.2.2.2.2.2.2.2.2.2.2.2.1, h.2.2.2.2.2.2.2.2.2.2.2.2.2.2.1, trivial⟩
theorem Facts.Low (h : _root_.Facts) : Low.Facts :=
  ⟨h.2.2.2.2.2.2.2.2.2.2.2.2.2.2.2.1, trivial⟩
theorem Facts.Up (h : _root_.Facts) : Up.Facts := …  -- left out, as it's much like another proof
theorem Facts.Main (h : _root_.Facts) : Main.Facts :=
  ⟨h.2.2.2.2.2.2.2.2.2.2.2.2.2.2.2.2.2.2.2.1, trivial⟩
section
theorem main : Facts → Claim (-17.95006) ∧ ¬Claim (-17.82174) := by
  intro h
  --> h : Facts
  have u : ∀ x ∈ curve '' Set.Icc 0.83 1.2, x ≤ Numerics.eUp := by
    rintro _ ⟨t,ht,rfl⟩; /-> t : ℝ;  ht : t ∈ Set.Icc 0.83 1.2  ⊢ curve t ≤ Numerics.eUp -/ exact (My.upper h.Eng h.Up ht).le
  have m : curve 0.83 ∈ curve '' Set.Icc 0.83 1.2 := ⟨_, ⟨le_rfl, by norm_num⟩, rfl⟩
  have a := le_csSup ⟨_,u⟩ m
  --> a : curve 0.83 ≤ sSup (curve '' Set.Icc 0.83 1.2)
  have b := csSup_le ⟨_,m⟩ u
  --> b : sSup (curve '' Set.Icc 0.83 1.2) ≤ Numerics.eUp
  have l := My.lower h.Eng h.Pie h.Blk h.Ker h.Low
  --> l : Numerics.eLo ≤ curve 0.83
  obtain ⟨x,y⟩ := h.Main.1
  --> x : -17.95006 ≤ Numerics.eLo;  y : Numerics.eUp < -17.82174
  unfold Claim quantity
  --> ⊢ -17.95006 ≤ sSup (curve '' Set.Icc 0.83 1.2) ∧ ¬-17.82174 ≤ sSup (curve '' Set.Icc 0.83 1.2)
  exact ⟨by linarith, not_le.2 (by linarith)⟩
end
```
